# Unrestricted Hartree-Fock energy of CH₃F₂N: bounds proved in Lean

## Problem

I want rigorous lower and upper bounds on the unrestricted Hartree-Fock energy of the molecule CH₃F₂N (SMILES FCNF), in hartree. I mean the global infimum over 17 spin-up and 17 spin-down real orbitals, orthonormal within each spin, with no spatial symmetry imposed. The model is nonrelativistic, with no basis set. The nuclei are fixed points, and the energy includes their repulsion. The Lean file below gives their positions in bohr.

## Result

The exact value is between -391.298 and -292.941. The bounds differ by 25% of the size of the lower one.

## The claim in Lean 4

```lean
import Mathlib

open MeasureTheory

abbrev Space := EuclideanSpace ℝ (Fin 3)

/-- `N` quantum particles: their masses, their potential energy, and a condition on their wave function. -/
structure Particles (N : ℕ) where
  mass : Fin N → ℝ
  potential : (Fin N → Space) → ℝ
  Allowed : ((Fin N → Space) → ℝ) → Prop

def Particles.IsState {N : ℕ} (S : Particles N) (ψ : (Fin N → Space) → ℝ) : Prop :=
  ContDiff ℝ (⊤ : ℕ∞) ψ ∧ HasCompactSupport ψ ∧ S.Allowed ψ ∧ ∫ x, ψ x ^ 2 = 1

noncomputable def kinetic {N : ℕ} (mass : Fin N → ℝ) (ψ : (Fin N → Space) → ℝ)
    (x : Fin N → Space) : ℝ :=
  ∑ i, ∑ k, fderiv ℝ ψ x (Pi.single i (EuclideanSpace.single k 1)) ^ 2 / (2 * mass i)

noncomputable def Particles.energy {N : ℕ} (S : Particles N) (ψ : (Fin N → Space) → ℝ) : ℝ :=
  ∫ x, (kinetic S.mass ψ x + S.potential x * ψ x ^ 2)

noncomputable def Particles.groundEnergy {N : ℕ} (S : Particles N) : ℝ :=
  sInf (S.energy '' {ψ | S.IsState ψ})

/-- The Pauli principle for electrons, of which the first `up` have spin up and the rest spin down. -/
def Pauli {N : ℕ} (up : ℕ) (ψ : (Fin N → Space) → ℝ) : Prop :=
  ∀ i j : Fin N, i ≠ j → (i.val < up ↔ j.val < up) → ∀ x, ψ (x ∘ Equiv.swap i j) = -ψ x

/-- The Coulomb energy of electrons at `x`, among nuclei given as (charge, position). -/
noncomputable def coulomb {N : ℕ} (nuclei : List (ℝ × Space)) (x : Fin N → Space) : ℝ :=
  ∑ i, ((∑ j ∈ Finset.Iio i, 1 / ‖x i - x j‖) - (nuclei.map fun n => n.1 / ‖x i - n.2‖).sum)

/-- The Coulomb repulsion of the nuclei, with each pair counted once. -/
noncomputable def nuclearRepulsion : List (ℝ × Space) → ℝ
  | [] => 0
  | n :: rest => (rest.map fun m => n.1 * m.1 / ‖n.2 - m.2‖).sum + nuclearRepulsion rest

/-- `N` electrons, `up` of them with spin up, among fixed nuclei. -/
noncomputable def molecule (N up : ℕ) (nuclei : List (ℝ × Space)) : Particles N where
  mass _ := 1
  potential x := coulomb nuclei x + nuclearRepulsion nuclei
  Allowed := Pauli up

/-- The same particles, with a further condition on their wave function. -/
def Particles.restrict {N : ℕ} (S : Particles N) (P : ((Fin N → Space) → ℝ) → Prop) : Particles N :=
  { S with Allowed := fun ψ => S.Allowed ψ ∧ P ψ }

/-- The same particles, with `V` added to their potential energy. -/
def Particles.perturb {N : ℕ} (S : Particles N) (V : (Fin N → Space) → ℝ) : Particles N :=
  { S with potential := fun x => S.potential x + V x }

/-- The energy levels, by the min-max principle. They are counted from 0, with multiplicity. -/
noncomputable def Particles.level {N : ℕ} (S : Particles N) (k : ℕ) : ℝ :=
  sInf {E | ∃ ψ : Fin (k + 1) → (Fin N → Space) → ℝ, ∀ c : Fin (k + 1) → ℝ, ∑ a, c a ^ 2 = 1 →
    S.IsState (∑ a, c a • ψ a) ∧ S.energy (∑ a, c a • ψ a) ≤ E}

noncomputable def mean {N : ℕ} (f ψ : (Fin N → Space) → ℝ) : ℝ :=
  ∫ x, f x * ψ x ^ 2

/-- The value of `A` in the ground state, or its least value if there are several: the lower limit of
`A ψ` as the energy of `ψ` tends to the lowest. -/
noncomputable def Particles.groundValue {N : ℕ} (S : Particles N) (A : ((Fin N → Space) → ℝ) → ℝ) : ℝ :=
  sSup {a | ∃ ε > 0, ∀ ψ, S.IsState ψ → S.energy ψ ≤ S.groundEnergy + ε → a ≤ A ψ}

noncomputable def gradientEnergy (φ : Space → ℝ) : ℝ :=
  ∫ r, ∑ k, fderiv ℝ φ r (EuclideanSpace.single k 1) ^ 2 / 2

noncomputable def selfRepulsion (ρ : Space → ℝ) : ℝ :=
  (∫ r, ∫ r', ρ r * ρ r' / ‖r - r'‖) / 2

/-- The classical Coulomb energy of the nuclei and of electrons with the density `ρ`. -/
noncomputable def electrostatic (nuclei : List (ℝ × Space)) (ρ : Space → ℝ) : ℝ :=
  nuclearRepulsion nuclei + selfRepulsion ρ - ∫ r, (nuclei.map fun n => n.1 / ‖r - n.2‖).sum * ρ r

def AreOrbitals {n : ℕ} (φ : Fin n → Space → ℝ) : Prop :=
  (∀ i, ContDiff ℝ (⊤ : ℕ∞) (φ i) ∧ HasCompactSupport (φ i)) ∧
    ∀ i j, ∫ r, φ i r * φ j r = if i = j then 1 else 0

/-- The kinetic and exchange energy of the electrons of one spin. -/
noncomputable def oneSpin {n : ℕ} (φ : Fin n → Space → ℝ) : ℝ :=
  (∑ i, gradientEnergy (φ i)) - ∑ i, ∑ j, selfRepulsion (φ i * φ j)

/-- The energy of the Slater determinant with the spin-up orbitals `α` and the spin-down orbitals `β`. -/
noncomputable def hartreeFock {n m : ℕ} (nuclei : List (ℝ × Space)) (α : Fin n → Space → ℝ)
    (β : Fin m → Space → ℝ) : ℝ :=
  oneSpin α + oneSpin β + electrostatic nuclei fun r => (∑ i, α i r ^ 2) + ∑ i, β i r ^ 2

noncomputable def nuclei : List (ℝ × Space) :=
  [(9, !₂[-0.311, -1.01, 2.723]), (6, !₂[0.627, 0.891, 1.19]), (7, !₂[-0.579, 1.065, -1.183]),
   (9, !₂[0.292, -0.851, -2.826]), (1, !₂[0.301, 2.673, 2.194]), (1, !₂[2.647, 0.532, 0.936]),
   (1, !₂[-2.478, 0.745, -1.067])]

noncomputable def quantity : ℝ :=
  sInf {E | ∃ (α : Fin 17 → Space → ℝ) (β : Fin 17 → Space → ℝ),
    AreOrbitals α ∧ AreOrbitals β ∧ E = hartreeFock nuclei α β}

def Claim (bound : ℝ) : Prop :=
  bound ≤ quantity
```

## Numerical facts

These assertions were checked in ball arithmetic. The proof assumes them, as the proposition `Facts` about exact real numbers, with their definitions in the namespace `Numerics`. A body of `...` stands for an array in the certificate.

```python
# Left out here: 63 repetitive lines, which define qm_gauss_derivative, qm_gauss_coefficient, qm_boys_down, qm_hermite_coulomb, qm_expansion, qm_product, qm_overlap, qm_slopes, qm_triple.

def nZ(i:Nat)->Real:
    return (9 if i==0 else 6 if i==1 else 7 if i==2 else 9 if i==3 else 1 if i==4 else 1 if i==5 else 1)
def nR(i:Nat,k:Nat)->Real:
    return ((-0.311 if k==0 else -1.01 if k==1 else 2.723) if i==0 else (0.627 if k==0 else 0.891 if k==1 else 1.19) if i==1 else (-0.579 if k==0 else 1.065 if k==1 else -1.183) if i==2 else (0.292 if k==0 else -0.851 if k==1 else -2.826) if i==3 else (0.301 if k==0 else 2.673 if k==1 else 2.194) if i==4 else (2.647 if k==0 else 0.532 if k==1 else 0.936) if i==5 else (-2.478 if k==0 else 0.745 if k==1 else -1.067))
def dd(x:Real,y:Real,z:Real)->Real:
    return x*x+y*y+z*z
enn=sum(nZ(i)*nZ(j)/sqrt(dd(nR(i,0)-nR(j,0),nR(i,1)-nR(j,1),nR(i,2)-nR(j,2))) if i<j else 0 for i in range(7) for j in range(7))

def ex(i:Nat)->Real: ...
def ce(i:Nat,k:Nat)->Real: ...
def co(i:Nat,k:Nat)->Real: ...
@table(124,124,3)
def pc(i:Nat,j:Nat,k:Nat)->Real:
    return (ex(i)*ce(i,k)+ex(j)*ce(j,k))/(ex(i)+ex(j))
@table(124,124)
def pk(i:Nat,j:Nat)->Real:
    return prod(qm_product(ex(i),ce(i,k),0,ex(j),ce(j,k),0,0) for k in range(3))
@table(124,124)
def oS(i:Nat,j:Nat)->Real:
    return prod(qm_overlap(ex(i),ce(i,k),0,ex(j),ce(j,k),0) for k in range(3))
def oH(i:Nat,j:Nat)->Real:
    return sum(prod(qm_slopes(ex(i),ce(i,k),0,ex(j),ce(j,k),0) if k==l else qm_overlap(ex(i),ce(i,k),0,ex(j),ce(j,k),0) for k in range(3))/2 for l in range(3))+sum(-nZ(a)*(2*pi/(ex(i)+ex(j))*pk(i,j)*boys(0,(ex(i)+ex(j))*dd(pc(i,j,0)-nR(a,0),pc(i,j,1)-nR(a,1),pc(i,j,2)-nR(a,2)))) for a in range(7))
def bz(t:Real)->Real:
    return sqrt(pi)/2*(erf(sqrt(t))/sqrt(t)) if 0.000000000001<t else boys(0,t)
def oG(i:Nat,j:Nat,k:Nat,l:Nat)->Real:
    p=ex(i)+ex(j)
    q=ex(k)+ex(l)
    return 2*pi**2*sqrt(pi/(p+q))/(p*q)*pk(i,j)*pk(k,l)*bz(p*q/(p+q)*dd(pc(i,j,0)-pc(k,l,0),pc(i,j,1)-pc(k,l,1),pc(i,j,2)-pc(k,l,2)))
@table(17,17)
def oW(i:Nat,j:Nat)->Real:
    return sum(co(j,p)*sum(oS(p,q)*co(i,q) for q in range(124)) for p in range(124))-sum(oW(k,j)*oW(k,i)/oW(k,k) for k in range(i))
@table(17,124)
def oU(i:Nat,p:Nat)->Real:
    return (co(i,p)-sum(oW(k,i)/sqrt(oW(k,k))*oU(k,p) for k in range(i)))/sqrt(oW(i,i))
@table(124,124)
def oP(p:Nat,q:Nat)->Real:
    return sum(oU(i,p)*oU(i,q) for i in range(17))
assert all(0<ex(i) for i in range(124))
assert all(0<oW(i,i) for i in range(17))
assert show(enn+sum((oP(p,q)+oP(p,q))*oH(p,q) for p in range(124) for q in range(124))+sum(((oP(p,q)+oP(p,q))*(oP(r,s)+oP(r,s))-oP(p,s)*oP(q,r)-oP(p,s)*oP(q,r))*oG(p,q,r,s) for p in range(124) for q in range(124) for r in range(124) for s in range(124))/2)< -292.941

def pa(i:Nat,k:Nat)->Real: ...
def cq(i:Nat)->Real: ...
def cv(i:Nat)->Real: ...
def cp(i:Nat,k:Nat)->Real: ...
def lev()->Real: ...
def wt(i:Nat,r:Real)->Real:
    return pa(0,i)*exp(-(pa(1,i)*r**2))
def bb(i:Nat,r:Real)->Real:
    return (pa(1,i)**2*r**2-3*pa(1,i))/2-pa(2,i)**2/8-pa(3,i)*exp(-(pa(4,i)*r))
def seg(i:Nat,l:Real,h:Real)->Real:
    b=bb(i,l)
    m=pa(2,i)+min(l*b,h*b)
    n=min(wt(i,h)*m,wt(i,l)*m)-nZ(i)
    return min(1/h*n,1/l*n) if 0<l else min(wt(i,h)*b,wt(i,l)*b)-pa(0,i)*pa(2,i)*pa(1,i)*h+(pa(0,i)*pa(2,i)-nZ(i))/h
def aff(d:Nat,i:Nat,m:Real,l:Real,h:Real)->Real:
    return seg(i,l,h)+min(l**2*(-m),h**2*(-m)) if d==0 else min(aff(d-1,i,m,l,(l+h)/2),aff(d-1,i,m,(l+h)/2,h))
def cen(j:Nat,k:Nat)->Real:
    return nR(j,k) if j<7 else cp(j-7,k)
def tt(j:Nat,x:Real,y:Real,z:Real)->Real:
    return dd(x-cen(j,0),y-cen(j,1),z-cen(j,2))
def wid(x:Real,y:Real,z:Real)->Real:
    return exp(-2*log(sum(pa(5,i)*exp(-pa(6,i)*sqrt(tt(i,x,y,z)))+pa(7,i)/(1+pa(8,i)*tt(i,x,y,z))+pa(9,i) for i in range(7))))
def bo(t:Real)->Real:
    return (bz(t)-exp(-t))/(2*t) if 0.000001<t else boys(1,t)
def slo(j:Nat,t:Real,w:Real)->Real:
    u=1/sqrt(w+cv(j-7))
    return (seg(j,sqrt(t*1.001),sqrt(t*1.001))-seg(j,sqrt(t),sqrt(t)))/(0.001*t+0.00000001) if j<7 else -(cq(j-7)*(2*u/sqrt(pi))*u**2*bo(u**2*t))
def vl(j:Nat,t:Real,w:Real,h:Real,m:Real)->Real:
    u=1/sqrt(w+cv(j-7))
    return aff((5 if t<1.1 else 3 if t<4.1 else 1) if j<4 else (3 if t<1.1 else 0),j,m,max(0,sqrt(t)-1.733*h),sqrt(t)+1.733*h)+m*t if j<7 else cq(j-7)*(2*u/sqrt(pi))*bz(u**2*t)
def cel(x:Real,y:Real,z:Real,h:Real)->Real:
    w=wid(x,y,z)
    @table(30)
    def m(j:Nat)->Real:
        return slo(j,tt(j,x,y,z),w)
    return sum(vl(j,tt(j,x,y,z),w,h,m(j)) for j in range(30))-2*h*(abs(sum(m(j)*(x-cen(j,0)) for j in range(30)))+abs(sum(m(j)*(y-cen(j,1)) for j in range(30)))+abs(sum(m(j)*(z-cen(j,2)) for j in range(30))))+min(0,3*h**2*sum(m(j) for j in range(30)))-1/sqrt(2*pi*w)
def kc(x:Real,y:Real,z:Real,h:Real)->Real:
    return sum(wt(i,max(0,sqrt(tt(i,x,y,z))-1.733*h)) for i in range(7))
def tst(o:Nat,x:Real,y:Real,z:Real,h:Real)->Real:
    return 1-kc(x,y,z,h) if o==0 else cel(x,y,z,h)-lev()
def tree(d:Nat,o:Nat,x:Real,y:Real,z:Real,h:Real)->Nat:
    return 1 if d==0 else 0 if 0<tst(o,x,y,z,h) else sum(tree(d-1,o,x+(real(i)-0.5)*h,y+(real(j)-0.5)*h,z+(real(k)-0.5)*h,h/2) for i in range(2) for j in range(2) for k in range(2))
def ta(i:Nat)->Real:
    return 6*pa(1,i)/(pa(2,i)+sqrt(pa(2,i)**2+6*pa(1,i)))
def gp(z:Real,s:Real,b:Real)->Real:
    return max(0,3*z**5/(8*pi)-s/(8*pi/(2*z-b)**3))
def cost(i:Nat)->Real:
    return pa(0,i)*gp(pa(2,i),pa(3,i),pa(4,i))*(exp(ta(i)**2/(4*pa(1,i)))*(8*pi/(2*pa(2,i)+ta(i))**3))
def cs(a:Nat,b:Nat)->Real:
    u=1/sqrt(cv(a)+cv(b))
    return 2*u/sqrt(pi)*boys(0,u**2*dd(cp(a,0)-cp(b,0),cp(a,1)-cp(b,1),cp(a,2)-cp(b,2)))
ecl=sum(cq(a)*cs(a,b)*cq(b) for a in range(23) for b in range(23))/2
assert all(0<pa(0,i) and 0<pa(1,i) and 0<pa(2,i) and 0<pa(3,i) and 0<pa(4,i) and pa(4,i)<2*pa(2,i) and 0<nZ(i) and nZ(i)<pa(0,i)*pa(2,i) for i in range(7))
assert all(0<cq(i) and 0<cv(i) for i in range(23))
assert all(abs(nR(i,k))<3 for i in range(7) for k in range(3))
assert sum(wt(i,17) for i in range(7))<1
assert lev()<sum(min(0,wt(i,17)*bb(i,17))-nZ(i)/17 for i in range(7))-1/sqrt(2*pi*1000)
assert all(tree(17,o,2*real(i)-19,2*real(j)-19,2*real(k)-19,1)==0 for o in range(2) for k in range(20) for i in range(20) for j in range(20))
assert -391.298<show(enn-ecl+34*lev()-2*sum(cost(i) for i in range(7)))
```

The certificate's arrays, by value or by size: ex: 124; ce: 124 × 3; co: 17 × 124; pa: 10 × 7; cq: 23; cv: 23; cp: 23 × 3; lev = -2.308576107677121.

The calls to `show` printed:

```text
[-292.9410148316994860765377 +/- 4.47e-8]
[-391.2819998481749342233239 +/- 3.28e-22]
```

## Proof

Comments that start with `-->` or `/->` are Lean's own output: what is new in the first goal and its hypotheses before the next tactic, apart from very long entries. In them, … is a subterm that hasn't changed since that goal or hypothesis was last shown.

```lean
-- Left out here: 1166 repetitive declarations (Config, unit, unitOf, …, newton_shells).
section
open QM Finset
lemma iexp {b:ℝ} (h:0<b) (c:Space):∫x:Space,Real.exp (-b*‖x-c‖)=8*Real.pi/b^3 := …  -- left out, as it's proved elsewhere
lemma baz {z b:ℝ} (hz:0<z) (hb:0<b) (h:0<2*z-b) (c:Space) {u} (T:Trial u):(∫x,Real.exp (-z*‖x-c‖)*u x)^2/(8*Real.pi/(2*z-b)^3)≤∫x,Real.exp (-b*‖x-c‖)*u x^2 := by
  have p:=half_pos h;have q:=half_pos hb
  --> p : 0 < (2 * z - b) / 2;  q : 0 < b / 2
  have k:=cauchy_schwarz (μ:=volume) (f:=fun x=>Real.exp (-((2*z-b)/2)*‖x-c‖)) (g:=fun x=>Real.exp (-(b/2)*‖x-c‖)*u x) (Decays₂.memLp (by fun_prop (disch:=assumption))) (Decays₂.memLp (by fun_prop (disch:=assumption)))
  --> k : (∫ (x : Space), Real.exp (-((2 * z - b) / 2) * ‖x - c‖) * (Real.exp (-(b / 2) * ‖x - c‖) * u x)) ^ 2 ≤ (∫ (x : Space), Real.exp (-((2 * z - b) / 2) * ‖x - c‖) ^ 2) * ∫ (x : Space), (Real.exp (-(b / 2) * ‖x - c‖) * u x) ^ 2
  rw [div_le_iff₀' (by positivity),←iexp h c]
  --> ⊢ … ≤ (∫ (x : Space), Real.exp (-(2 * z - b) * ‖x - c‖)) * …
  have e (a r:ℝ):Real.exp (-(a/2)*r)^2=Real.exp (-a*r) := by rw [sq,←Real.exp_add];congr 1;/-> ⊢ -(a / 2) * r + -(a / 2) * r = -a * r -/ ring
  have f (r:ℝ): -((2*z-b)/2)*r+ -(b/2)*r= -z*r := by ring
  simpa only [mul_pow,e,←mul_assoc,←Real.exp_add,f] using k
noncomputable def chi (a:ℝ) (c x:Space):=Real.exp (-(a/2)*‖x-c‖^2)
lemma chis (a c):ContDiff ℝ (⊤:ℕ∞) (chi a c) := (contDiff_const.mul ((contDiff_id.sub contDiff_const).norm_sq ℝ)).exp
lemma chit {a} (h:0<a) (c):Trial (chi a c) := by have:=half_pos h;unfold chi;/-> this : 0 < a / 2  ⊢ Trial fun x => Real.exp (-(a / 2) * ‖x - c‖ ^ 2) -/ fun_prop (disch:=assumption)
lemma chi2 (a c x):chi a c x^2=Real.exp (-(a*‖x-c‖^2)) := by rw [chi,sq,←Real.exp_add];congr 1;/-> ⊢ -(a / 2) * ‖x - c‖ ^ 2 + -(a / 2) * ‖x - c‖ ^ 2 = -(a * ‖x - c‖ ^ 2) -/ ring
lemma chil (a c x):∑k,pd (unit k) (pd (unit k) (chi a c)) x=(a^2*‖x-c‖^2-3*a)*chi a c x := by
  have D:Differentiable ℝ (chi a c):=(chis a c).differentiable (by simp)
  have e (k):pd (unit k) (chi a c)=fun x=> -a*(x k-c k)*chi a c x := by
    ext x;unfold chi
    --> ⊢ pd (unit k) (fun x => Real.exp (-(a / 2) * ‖x - c‖ ^ 2)) x = -a * (x.ofLp k - c.ofLp k) * Real.exp (-(a / 2) * ‖x - c‖ ^ 2)
    rw [pd_comp (f:=fun x=> -(a/2)*‖x-c‖^2) (Real.hasDerivAt_exp _) (((differentiableAt_id.sub_const c).norm_sq ℝ).const_mul _),pd_const_mul,pd_norm_sq];/-> ⊢ Real.exp (-(a / 2) * ‖x - c‖ ^ 2) * (-(a / 2) * (2 * (x.ofLp k - c.ofLp k))) = … -/ ring
  simp only [e]
  --> ⊢ ∑ x_1, pd (unit x_1) (fun x => -a * (x.ofLp x_1 - c.ofLp x_1) * chi a c x) x = …
  simp (disch:=fun_prop) only [pd_mul,pd_sub,pd_const,pd_coord,e]
  --> ⊢ ∑ x_1, ((0 * (x.ofLp x_1 - c.ofLp x_1) + -a * ((if True then 1 else 0) - 0)) * chi a c x + -a * (x.ofLp x_1 - c.ofLp x_1) * (-a * (x.ofLp x_1 - c.ofLp x_1) * chi a c x)) = …
  simp [EuclideanSpace.norm_sq_eq,Fin.sum_univ_three];/-> ⊢ -(a * chi a c x) + a * (x.ofLp 0 - c.ofLp 0) * (a * (x.ofLp 0 - c.ofLp 0) * chi a c x) + (-(a * chi a c x) + a * (x.ofLp 1 - c.ofLp 1) * (a * (x.ofLp 1 - c.ofLp 1) * chi a c x)) + (-(a * chi a c x) + a * (x.ofLp 2 - c.ofLp 2) * (a * (x.ofLp 2 - c.ofLp 2) * chi a c x)) = (a ^ 2 * ((x.ofLp 0 - c.ofLp 0) ^ 2 + (x.ofLp 1 - c.ofLp 1) ^ 2 + (x.ofLp 2 - c.ofLp 2) ^ 2) - 3 * a) * chi a c x -/ ring
lemma atom {a z s b:ℝ} (ha:0<a) (hz:0<z) (hs:0<s) (hb:0<b) (h:0<2*z-b) (c:Space) {f} (T:Test f):
    ∫x,chi a c x^2*(z/‖x-c‖+((a^2*‖x-c‖^2-3*a)/2-z^2/8-s*Real.exp (-b*‖x-c‖)))*f x^2≤
    (∫x,chi a c x^2*gradSq f x)/2+max 0 (3*z^5/(8*Real.pi)-s/(8*Real.pi/(2*z-b)^3))*(∫x,Real.exp (-z*‖x-c‖)*(chi a c x*f x))^2 := by
  have U:Test fun x=>chi a c x*f x := ⟨(chis a c).mul T.1,T.2.mul_left⟩
  have t:=T.trial;have X:=chit ha c
  --> t : Trial f;  X : Trial (chi a c)
  have E:Trial fun x:Space=>Real.exp (-b*‖x-c‖) := by fun_prop (disch:=assumption)
  have g:=hydrogen_gap hz c U
  --> g : (-z ^ 2 / 8 * ∫ (x : Space), (chi a c x * f x) ^ 2) - 3 * z ^ 5 / (8 * Real.pi) * (∫ (x : Space), Real.exp (-z * ‖x - c‖) * (chi a c x * f x)) ^ 2 ≤ form₁ (fun x => -z / ‖x - c‖) (fun x => chi a c x * f x) fun x => chi a c x * f x
  rw [form₁_self (by fun_prop) U.trial] at g
  --> g : … ≤ (∫ (x : Space), gradSq (fun x => chi a c x * f x) x) / 2 + ∫ (x : Space), -z / ‖x - c‖ * (chi a c x * f x) ^ 2
  have k:∫x,gradSq (fun x=>chi a c x*f x) x=(∫x,chi a c x^2*gradSq f x)-∫x,chi a c x*((a^2*‖x-c‖^2-3*a)*chi a c x)*f x^2 := by
    simp only [←chil,gradSq,mul_sum,sum_mul]
    --> ⊢ ∫ (x : Space), ∑ k, pd (unit k) (fun x => chi a c x * f x) x ^ 2 = (∫ (x : Space), ∑ i, chi a c x ^ 2 * pd (unit i) f x ^ 2) - ∫ (x : Space), ∑ i, chi a c x * pd (unit i) (pd (unit i) (chi a c)) x * f x ^ 2
    rw [integral_finsetSum,integral_finsetSum,integral_finsetSum]
    --> ⊢ ∑ i, ∫ (a_1 : Space), pd (unit i) (fun x => chi a c x * f x) a_1 ^ 2 = (∑ i, ∫ (a_1 : Space), chi a c a_1 ^ 2 * pd (unit i) f a_1 ^ 2) - ∑ i, ∫ (a_1 : Space), chi a c a_1 * pd (unit i) (pd (unit i) (chi a c)) a_1 * f a_1 ^ 2
    · simp only [integral_pd_mul_sq (chis a c) T,sum_sub_distrib]
    --> ⊢ ∀ i ∈ univ, Integrable (fun x => chi a c x * pd (unit i) (pd (unit i) (chi a c)) x * f x ^ 2) volume
    · intro k _
      --> k : Fin 3;  a✝ : k ∈ univ
      --> ⊢ Integrable (fun x => chi a c x * pd (unit k) (pd (unit k) (chi a c)) x * f x ^ 2) volume
      have d {g:Space→ℝ} (h:ContDiff ℝ (⊤:ℕ∞) g):ContDiff ℝ (⊤:ℕ∞) (pd (unit k) g) := (h.fderiv_right (by simp)).clm_apply contDiff_const
      exact Test.integrable_mul (by simp only [sq];fun_prop) ((chis a c).mul (d (d (chis a c)))).continuous
    --> ⊢ ∀ i ∈ univ, Integrable (fun x => chi a c x ^ 2 * pd (unit i) f x ^ 2) volume
    all_goals intro k _;fun_prop
  have e (x):chi a c x^2*(z/‖x-c‖+((a^2*‖x-c‖^2-3*a)/2-z^2/8-s*Real.exp (-b*‖x-c‖)))*f x^2=chi a c x*((a^2*‖x-c‖^2-3*a)*chi a c x)*f x^2/2- -z/‖x-c‖*(chi a c x*f x)^2-z^2/8*(chi a c x*f x)^2-s*(Real.exp (-b*‖x-c‖)*(chi a c x*f x)^2) := by ring
  simp only [e]
  --> ⊢ ∫ (x : Space), chi a c x * ((a ^ 2 * ‖x - c‖ ^ 2 - 3 * a) * chi a c x) * f x ^ 2 / 2 - -z / ‖x - c‖ * (chi a c x * f x) ^ 2 - z ^ 2 / 8 * (chi a c x * f x) ^ 2 - s * (Real.exp (-b * ‖x - c‖) * (chi a c x * f x) ^ 2) ≤ …
  rw [integral_sub,integral_sub,integral_sub,integral_div,integral_const_mul,integral_const_mul]
  --> ⊢ (((∫ (a_1 : Space), chi a c a_1 * ((a ^ 2 * ‖a_1 - c‖ ^ 2 - 3 * a) * chi a c a_1) * f a_1 ^ 2) / 2 - ∫ (a_1 : Space), -z / ‖a_1 - c‖ * (chi a c a_1 * f a_1) ^ 2) - z ^ 2 / 8 * ∫ (a_1 : Space), (chi a c a_1 * f a_1) ^ 2) - s * ∫ (a_1 : Space), Real.exp (-b * ‖a_1 - c‖) * (chi a c a_1 * f a_1) ^ 2 ≤ …
  · grw [←le_max_right];linear_combination g+k/2+s*baz hz hb h c U.trial
  --> ⊢ Integrable (fun a_1 => chi a c a_1 * ((a ^ 2 * ‖a_1 - c‖ ^ 2 - 3 * a) * chi a c a_1) * f a_1 ^ 2 / 2) volume
  all_goals fun_prop
lemma bes {a z t:ℝ} (ha:0<a) (hz:0<z) (ht:0<2*z+t) (c:Space) {f:Fin 17→Space→ℝ} (O:AreOrbitals f):∑i,(∫x,Real.exp (-z*‖x-c‖)*(chi a c x*f i x))^2≤Real.exp (t^2/(4*a))*(8*Real.pi/(2*z+t)^3) := by
  have X:=chit ha c
  --> X : Trial (chi a c)
  have k:=bessel (μ:=volume) (u:=f) (f:=fun x=>Real.exp (-z*‖x-c‖)*chi a c x) univ (fun i _=>(O.1 i).1.continuous.memLp_of_hasCompactSupport (O.1 i).2) (fun i _ j _=>O.2 i j) (Decays₂.memLp (by fun_prop (disch:=assumption)))
  --> k : ∑ i, (∫ (x : Space), f i x * (Real.exp (-z * ‖x - c‖) * chi a c x)) ^ 2 ≤ ∫ (x : Space), (Real.exp (-z * ‖x - c‖) * chi a c x) ^ 2
  simp only [mul_comm (f _ _),mul_assoc] at k
  --> k : ∑ x, (∫ (x_1 : Space), Real.exp (-z * ‖x_1 - c‖) * (chi a c x_1 * f x x_1)) ^ 2 ≤ …
  rw [←iexp ht c,←integral_const_mul]
  --> ⊢ … ≤ ∫ (a_1 : Space), Real.exp (t ^ 2 / (4 * a)) * Real.exp (-(2 * z + t) * ‖a_1 - c‖)
  refine k.trans (integral_mono (by fun_prop (disch:=assumption)) (by fun_prop (disch:=assumption)) fun x=>?_)
  --> x : Space
  --> ⊢ (Real.exp (-z * ‖x - c‖) * chi a c x) ^ 2 ≤ Real.exp (t ^ 2 / (4 * a)) * Real.exp (-(2 * z + t) * ‖x - c‖)
  simp only [mul_pow,chi2];rw [sq,←Real.exp_add,←Real.exp_add,←Real.exp_add,Real.exp_le_exp]
  --> ⊢ -z * ‖x - c‖ + -z * ‖x - c‖ + -(a * ‖x - c‖ ^ 2) ≤ t ^ 2 / (4 * a) + -(2 * z + t) * ‖x - c‖
  have:t*‖x-c‖-a*‖x-c‖^2≤t^2/(4*a) := by rw [le_div_iff₀ (by positivity)];/-> ⊢ (t * ‖x - c‖ - a * ‖x - c‖ ^ 2) * (4 * a) ≤ t ^ 2 -/ linarith [sq_nonneg (t-2*a*‖x-c‖)]
  linarith
end

-- Module B
section
open QM Numerics Finset Filter Topology
lemma QM.Rapid.mul {f g:Space→ℝ} (a:Rapid f) (b:Rapid g):Rapid fun x=>f x*g x := by fun_prop
noncomputable def vec (f:ℕ→ℝ):Space := .toLp 2 fun k=>f k
lemma nsq (x y:Space):‖x-y‖^2=dd (x 0-y 0) (x 1-y 1) (x 2-y 2) := by
  rw [EuclideanSpace.norm_sq_eq];simp [Fin.sum_univ_three,dd,←sq]
lemma nrt (x y:Space):‖x-y‖=√(dd (x 0-y 0) (x 1-y 1) (x 2-y 2)) := by
  rw [←nsq];/-> ⊢ ‖x - y‖ = √(‖x - y‖ ^ 2) -/ simp
lemma nuc:nuclei=(List.range 7).map fun i=>(nZ i,vec (nR i)) := by
  have h (f):vec f= !₂[f 0,f 1,f 2] := by ext k;/-> k : Fin 3  ⊢ (vec f).ofLp k = !₂[f 0, f 1, f 2].ofLp k -/ fin_cases k <;> rfl
  norm_num [nuclei,List.range_succ,h,nZ,nR]
lemma ennq:nuclearRepulsion nuclei=enn := by
  simp [nuc,List.range_succ,nuclearRepulsion,enn,sum_range_succ,nrt,vec,add_assoc]
noncomputable def VV (x:Space):ℝ := ∑i∈range 7,-nZ i*(1/‖x-vec (nR i)‖)
@[fun_prop] lemma wV:Weight VV := by unfold VV;fun_prop
lemma vq (x:Space):(nuclei.map fun n=>n.1/‖x-n.2‖).sum= -VV x := by
  simp [nuc,List.range_succ,VV,sum_range_succ];/-> ⊢ nZ 0 / ‖x - vec (nR 0)‖ + (nZ 1 / ‖x - vec (nR 1)‖ + (nZ 2 / ‖x - vec (nR 2)‖ + (nZ 3 / ‖x - vec (nR 3)‖ + (nZ 4 / ‖x - vec (nR 4)‖ + (nZ 5 / ‖x - vec (nR 5)‖ + nZ 6 / ‖x - vec (nR 6)‖))))) = nZ 0 * ‖x - vec (nR 0)‖⁻¹ + nZ 1 * ‖x - vec (nR 1)‖⁻¹ + nZ 2 * ‖x - vec (nR 2)‖⁻¹ + nZ 3 * ‖x - vec (nR 3)‖⁻¹ + nZ 4 * ‖x - vec (nR 4)‖⁻¹ + nZ 5 * ‖x - vec (nR 5)‖⁻¹ + nZ 6 * ‖x - vec (nR 6)‖⁻¹ -/ ring
noncomputable def GG (f g:Space→ℝ):ℝ := ∫x,∫y,f x*g y/‖x-y‖
noncomputable def EE (a b:ℕ→Space→ℝ):ℝ :=
  (∑i∈range 17,∑j∈range 17,(GG (a i*a i) (a j*a j)-GG (a i*a j) (a j*a i))+
  ∑i∈range 17,∑j∈range 17,(GG (b i*b i) (b j*b j)-GG (b i*b j) (b j*b i))+
  ∑i∈range 17,∑j∈range 17,GG (a i*a i) (b j*b j)+∑i∈range 17,∑j∈range 17,GG (b i*b i) (a j*a j))/2
noncomputable def HF (a b:ℕ→Space→ℝ):ℝ := enn+∑i∈range 17,form₁ VV (a i) (a i)+∑i∈range 17,form₁ VV (b i) (b i)+EE a b
lemma hfq (a b:ℕ→Space→ℝ) (ha:∀i:Fin 17,Trial (a i)) (hb:∀i:Fin 17,Trial (b i)):
    hartreeFock nuclei (fun i:Fin 17=>a i) (fun i:Fin 17=>b i)=HF a b := by
  let c:Fin 17⊕Fin 17→Space→ℝ := Sum.elim (a ·) (b ·)
  have hc:∀i,Trial (c i) := Sum.forall.2 ⟨ha,hb⟩
  have h:=repulsion_sum_sum (ρ:=fun i x=>c i x^2) (σ:=fun i x=>c i x^2) univ univ (fun _=>1) (fun _=>1) (fun i _=>by simpa only [sq] using (hc i).rapid.mul (hc i).rapid) (fun i _=>by simpa only [sq] using (hc i).rapid.mul (hc i).rapid)
  --> h : ∫ (x : Space) (y : Space), ((∑ i, 1 * c i x ^ 2) * ∑ j, 1 * c j y ^ 2) / ‖x - y‖ = ∑ i, 1 * ∑ j, 1 * ∫ (x : Space) (y : Space), c i x ^ 2 * c j y ^ 2 / ‖x - y‖
  have k:∫x,VV x*∑i,c i x^2=∑i,∫x,VV x*c i x^2 := by
    clear h;clear_value c;simp only [mul_sum];/-> ⊢ ∫ (x : Space), ∑ i, VV x * c i x ^ 2 = ∑ i, ∫ (x : Space), VV x * c i x ^ 2 -/ exact integral_finsetSum _ fun i _=>by have:=hc i;/-> i : Fin 17 ⊕ Fin 17;  x✝ : i ∈ univ;  this : Trial (c i)  ⊢ Integrable (fun x => VV x * c i x ^ 2) volume -/ fun_prop
  simp only [one_mul,Fintype.sum_sum_type,c,Sum.elim_inl,Sum.elim_inr,sum_add_distrib] at h k
  --> k : ∫ (x : Space), VV x * (∑ a₁, a (↑a₁) x ^ 2 + ∑ a₂, b (↑a₂) x ^ 2) = (∑ a₁, ∫ (x : Space), VV x * a (↑a₁) x ^ 2) + ∑ a₂, ∫ (x : Space), VV x * b (↑a₂) x ^ 2
  have s (f g:Space→ℝ):selfRepulsion (f*g)=GG (f*g) (g*f)/2 := by rw [mul_comm g];/-> ⊢ selfRepulsion (f * g) = GG (f * g) (f * g) / 2 -/ rfl
  simp only [hartreeFock,oneSpin,s]
  --> ⊢ (∑ x, gradientEnergy (a ↑x) - ∑ x, ∑ x_1, GG (a ↑x * a ↑x_1) (a ↑x_1 * a ↑x) / 2 + (∑ x, gradientEnergy (b ↑x) - ∑ x, ∑ x_1, GG (b ↑x * b ↑x_1) (b ↑x_1 * b ↑x) / 2) + electrostatic nuclei fun r => ∑ x, a (↑x) r ^ 2 + ∑ x, b (↑x) r ^ 2) = HF a b
  simp only [electrostatic,selfRepulsion,h,vq,neg_mul,integral_neg,k,ennq,HF,EE,sum_range,form₁_self wV (ha _),form₁_self wV (hb _)]
  simp only [gradientEnergy,gradSq,pd,QM.unit,←sum_div,integral_div,sum_add_distrib,sum_sub_distrib,GG,Pi.mul_apply,sq]
  ring
lemma cG {F G f g} (a:Converges (E:=Space) F f) (b:Converges (E:=Space) G g) (hF:∀n,Rapid (F n)) (hG:∀n,Rapid (G n)) (hf:Rapid f) (hg:Rapid g):Tendsto (fun n=>GG (F n) (G n)) atTop (𝓝 (GG f g)) := …  -- left out, as it's proved elsewhere
lemma cS {F f} {c:ℕ→ℝ} {d} (a:Approximates (E:=Space) F f) (h:Tendsto c atTop (𝓝 d)):Approximates (fun n x=>c n*F n x) fun x=>d*f x := by
  obtain ⟨B,hB⟩:=h.abs.bddAbove_range
  have k {F f} (a:Converges (E:=Space) F f):Converges (fun n x=>c n*F n x) fun x=>d*f x :=
    a.bounded_mul (B:=B) (fun _=>measurable_const) (fun n _=>hB ⟨n,rfl⟩) (.of_forall fun _ _=>h)
  exact ⟨fun n=>(a.test n).const_mul _,a.trial.const_mul _,k a.value,fun v=>(k (a.slope v)).congr (fun _ _=>pd_const_mul _) (.of_forall fun _=>pd_const_mul _)⟩
lemma gs {a} (h:Orbitals 17 a):∀m≤17,∃F:ℕ→ℕ→Space→ℝ,(∀i< m,Approximates (F i) (a i))∧∀ᶠ n in atTop,∀i< m,∀j< m,∫x,F i n x*F j n x=if i=j then 1 else 0 := …  -- left out, as it's proved elsewhere
lemma near {a u} (h:Orbitals 17 a) (hu:HF a a<u):∃b:Fin 17→Space→ℝ,AreOrbitals b∧hartreeFock nuclei b b<u := by
  obtain ⟨F,A,O⟩:=gs h 17 le_rfl
  --> F : ℕ → ℕ → Space → ℝ;  A : ∀ i < 17, Approximates (F i) (a i)
  --> O : ∀ᶠ (n : ℕ) in atTop, ∀ i < 17, ∀ j < 17, ∫ (x : Space), F i n x * F j n x = if i = j then 1 else 0
  have B (i:Fin 17):=A i i.2
  --> B : ∀ (i : Fin 17), Approximates (F ↑i) (a ↑i)
  have r (i j) (n):=((B i).test n).trial.rapid.mul ((B j).test n).trial.rapid
  --> r : ∀ (i j : Fin 17) (n : ℕ), Rapid fun x => F (↑i) n x * F (↑j) n x
  have s (i j):=(B i).trial.rapid.mul (B j).trial.rapid
  --> s : ∀ (i j : Fin 17), Rapid fun x => a (↑i) x * a (↑j) x
  have g (i j k l):=cG ((B i).value.mul (B j).value) ((B k).value.mul (B l).value) (r i j) (r k l) (s i j) (s k l)
  --> g : ∀ (i j k l : Fin 17), Tendsto (fun n => GG (fun x => F (↑i) n x * F (↑j) n x) fun x => F (↑k) n x * F (↑l) n x) atTop (𝓝 (GG (fun x => a (↑i) x * a (↑j) x) fun x => a (↑k) x * a (↑l) x))
  have x:=tendsto_finsetSum univ fun i _=>tendsto_finsetSum univ fun j _=>(g i i j j).sub (g i j j i)
  --> x : Tendsto (fun b => ∑ c, ∑ c_1, ((GG (fun x => F (↑c) b x * F (↑c) b x) fun x => F (↑c_1) b x * F (↑c_1) b x) - GG (fun x => F (↑c) b x * F (↑c_1) b x) fun x => F (↑c_1) b x * F (↑c) b x)) atTop (𝓝 (∑ c, ∑ c_1, ((GG (fun x => a (↑c) x * a (↑c) x) fun x => a (↑c_1) x * a (↑c_1) x) - GG (fun x => a (↑c) x * a (↑c_1) x) fun x => a (↑c_1) x * a (↑c) x)))
  have y:=tendsto_finsetSum univ fun i _=>tendsto_finsetSum univ fun j _=>g i i j j
  --> y : Tendsto (fun b => ∑ c, ∑ c_1, GG (fun x => F (↑c) b x * F (↑c) b x) fun x => F (↑c_1) b x * F (↑c_1) b x) atTop (𝓝 (∑ c, ∑ c_1, GG (fun x => a (↑c) x * a (↑c) x) fun x => a (↑c_1) x * a (↑c_1) x))
  have z:=tendsto_finsetSum univ fun i _=>(B i).tendsto_form₁ (B i) wV
  --> z : Tendsto (fun b => ∑ c, form₁ VV (F (↑c) b) (F (↑c) b)) atTop (𝓝 (∑ c, form₁ VV (a ↑c) (a ↑c)))
  have t:Tendsto (fun n=>HF (F · n) (F · n)) atTop (𝓝 (HF a a)) := by
    simp only [HF,EE,sum_range]
    exact ((z.const_add enn).add z).add ((((x.add x).add y).add y).div_const 2)
  obtain ⟨n,o,l⟩:=(O.and (t.eventually (gt_mem_nhds hu))).exists
  --> n : ℕ;  o : ∀ i < 17, ∀ j < 17, ∫ (x : Space), F i n x * F j n x = if i = j then 1 else 0
  --> l : (HF (fun x => F x n) fun x => F x n) < u
  have T (i):=(B i).test n
  --> T : ∀ (i : Fin 17), Test (F (↑i) n)
  exact ⟨fun i=>F i n,⟨fun i=>⟨(T i).1,(T i).2⟩,fun i j=>by simpa [Fin.ext_iff] using o i i.2 j j.2⟩,(hfq (F · n) (F · n) (fun i=>(T i).trial) (fun i=>(T i).trial)).trans_lt l⟩
end

-- Module U
def U.Facts : Prop :=
  (∀ «i» : ℕ, «i» < (124 : ℕ) → ((0 : ℝ) < (Numerics.«ex» «i»))) ∧
  (∀ «i» : ℕ, «i» < (17 : ℕ) → ((0 : ℝ) < (Numerics.«oW» «i» «i»))) ∧
  ((((Numerics.«enn» + (∑ «p» ∈ Finset.range (124 : ℕ), (∑ «q» ∈ Finset.range (124 : ℕ), (((Numerics.«oP» «p» «q») + (Numerics.«oP» «p» «q»)) * (Numerics.«oH» «p» «q»))))) + ((∑ «p» ∈ Finset.range (124 : ℕ), (∑ «q» ∈ Finset.range (124 : ℕ), (∑ «r» ∈ Finset.range (124 : ℕ), (∑ «s» ∈ Finset.range (124 : ℕ), ((((((Numerics.«oP» «p» «q») + (Numerics.«oP» «p» «q»)) * ((Numerics.«oP» «r» «s») + (Numerics.«oP» «r» «s»))) - ((Numerics.«oP» «p» «s») * (Numerics.«oP» «q» «r»))) - ((Numerics.«oP» «p» «s») * (Numerics.«oP» «q» «r»))) * (Numerics.«oG» «p» «q» «r» «s»)))))) / (2 : ℝ)))) < (-(292.941 : ℝ))) ∧
  True
section
open QM Numerics Finset
lemma bzq (t):bz t=boys 0 t := by
  unfold bz;split_ifs with h
  --> h : 1e-12 < t  ⊢ √Real.pi / 2 * (erf √t / √t) = boys 0 t
  · have p:0<t := by linarith
    have k:=softCoulomb_eq_erf 1 (Real.sqrt_pos.2 p).ne'
    --> k : softCoulomb 1 √t = erf (1 * √t) / √t
    rw [one_mul] at k
    --> k : softCoulomb 1 √t = erf √t / √t
    rw [←k,softCoulomb_eq_boys,Real.sq_sqrt p.le];/-> ⊢ √Real.pi / 2 * (2 * 1 / √Real.pi * boys 0 (1 ^ 2 * t)) = boys 0 t -/ field_simp
  --> h : ¬1e-12 < t  ⊢ boys 0 t = boys 0 t
  · rfl
lemma upper (h:U.Facts):∃b:Fin 17→Space→ℝ,AreOrbitals b∧hartreeFock nuclei b b< -292.941 := by
  obtain ⟨p,w,u,_⟩:=h
  --> p : ∀ i < 124, 0 < ex i;  w : ∀ i < 17, 0 < oW i i
  --> u : enn + ∑ p ∈ range 124, ∑ q ∈ range 124, (oP p q + oP p q) * oH p q + (∑ p ∈ range 124, ∑ q ∈ range 124, ∑ r ∈ range 124, ∑ s ∈ range 124, ((oP p q + oP p q) * (oP r s + oP r s) - oP p s * oP q r - oP p s * oP q r) * oG p q r s) / 2 < -292.941
  --> right✝ : True
  let b (i):=gto (ex i) (vec (ce i)) (fun _=>0)
  have T:∀i<124,Trial (b i) := fun i hi=>by have:=p i hi;unfold b;/-> i : ℕ;  hi : i < 124;  this : 0 < ex i  ⊢ Trial (gto (ex i) (vec (ce i)) fun x => 0) -/ fun_prop
  have P {i j} (hi:i<124) (hj:j<124):=add_pos (p i hi) (p j hj)
  --> P : ∀ {i j : ℕ}, i < 124 → j < 124 → 0 < ex i + ex j
  have O:Orbitals 17 (combine 124 b oU) := orbitals_of_gramSchmidt T oS co oW
    (fun i hi j hj=>by rw [oS,prod_range];/-> i : ℕ;  hi : i < 124;  j : ℕ;  hj : j < 124  ⊢ ∫ (y : Space), b i y * b j y = ∏ i_1, qm_overlap (ex i) (ce i ↑i_1) 0 (ex j) (ce j ↑i_1) 0 -/ exact gto_overlap (P hi hj))
    (fun j _ i _=>by rw [oW] <;> simp only [sum_range]) (fun i p=>by rw [oU] <;> simp only [sum_range]) w
  have e:=elements_molecule 34 17 nuclei
  --> e : Elements (form (molecule 34 17 nuclei)) (nuclearRepulsion nuclei) (form₁ fun y => -(List.map (fun n => n.1 / ‖y - n.2‖) nuclei).sum) fun ρ σ => ∫ (y : Space) (z : Space), ρ y * σ z / ‖y - z‖
  simp only [vq,neg_neg,ennq] at e
  --> e : Elements (form (molecule 34 17 nuclei)) enn (form₁ fun y => VV y) …
  refine near O (lt_of_eq_of_lt (((e.single O O rfl).symm.trans (e.density (P:=oP) (Q:=oP) T O O rfl (fun _ _=>rfl) (fun _ _=>rfl))).trans ?_) u)
  refine congrArg₂ (·+·) (congrArg (enn+·) ?_) (congrArg (·/(2:ℝ)) ?_)
  --> ⊢ ∑ p ∈ range 124, ∑ q ∈ range 124, (oP p q + oP p q) * form₁ (fun y => VV y) (b p) (b q) = ∑ p ∈ range 124, ∑ q ∈ range 124, (oP p q + oP p q) * oH p q
  all_goals refine sum_congr rfl fun i hi=>sum_congr rfl fun j hj=>?_
  --> i : ℕ;  hi : i ∈ range 124;  j : ℕ;  hj : j ∈ range 124
  --> ⊢ (oP i j + oP i j) * form₁ (fun y => VV y) (b i) (b j) = (oP i j + oP i j) * oH i j
  all_goals rw [mem_range] at hi hj
  --> hi : i < 124;  hj : j < 124
  · refine congrArg _ ?_
    --> ⊢ form₁ (fun y => VV y) (b i) (b j) = oH i j
    have ti:=T i hi;have tj:=T j hj
    --> ti : Trial (b i);  tj : Trial (b j)
    rw [form₁_eq wV ti tj,oH]
    --> ⊢ ∑ k, (∫ (x : Space), pd (unit k) (b i) x * pd (unit k) (b j) x) / 2 + ∫ (x : Space), VV x * (b i x * b j x) = ∑ l ∈ range 3, (∏ k ∈ range 3, if k = l then qm_slopes (ex i) (ce i k) 0 (ex j) (ce j k) 0 else qm_overlap (ex i) (ce i k) 0 (ex j) (ce j k) 0) / 2 + ∑ a ∈ range 7, -nZ a * (2 * Real.pi / (ex i + ex j) * pk i j * boys 0 ((ex i + ex j) * dd (pc i j 0 - nR a 0) (pc i j 1 - nR a 1) (pc i j 2 - nR a 2)))
    refine congrArg₂ (·+·) ?_ ?_
    --> ⊢ ∑ k, (∫ (x : Space), pd (unit k) (b i) x * pd (unit k) (b j) x) / 2 = ∑ l ∈ range 3, (∏ k ∈ range 3, if k = l then qm_slopes (ex i) (ce i k) 0 (ex j) (ce j k) 0 else qm_overlap (ex i) (ce i k) 0 (ex j) (ce j k) 0) / 2
    · simp only [b,gto_slopes (P hi hj),sum_range,prod_range,Fin.ext_iff,vec]
    --> ⊢ ∫ (x : Space), VV x * (b i x * b j x) = ∑ a ∈ range 7, -nZ a * (2 * Real.pi / (ex i + ex j) * pk i j * boys 0 ((ex i + ex j) * dd (pc i j 0 - nR a 0) (pc i j 1 - nR a 1) (pc i j 2 - nR a 2)))
    simp only [VV,sum_mul]
    --> ⊢ ∫ (x : Space), ∑ i_1 ∈ range 7, -nZ i_1 * (1 / ‖x - vec (nR i_1)‖) * (b i x * b j x) = …
    rw [integral_finsetSum _ (fun _ _=>by clear O T;clear_value b;/-> x✝ : x✝¹ ∈ range 7  ⊢ Integrable (fun x => -nZ x✝¹ * (1 / ‖x - vec (nR x✝¹)‖) * (b i x * b j x)) volume -/ fun_prop)]
    --> ⊢ ∑ i_1 ∈ range 7, ∫ (a : Space), -nZ i_1 * (1 / ‖a - vec (nR i_1)‖) * (b i a * b j a) = …
    refine sum_congr rfl fun a _=>?_
    --> a : ℕ;  x✝ : a ∈ range 7
    --> ⊢ ∫ (a_1 : Space), -nZ a * (1 / ‖a_1 - vec (nR a)‖) * (b i a_1 * b j a_1) = …
    simp only [mul_assoc (-nZ a),integral_const_mul,b,gto_coulomb (P hi hj)]
    --> ⊢ -nZ a * (2 * Real.pi / (ex i + ex j) * hermiteSum (ex i) (vec (ce i)) (fun x => 0) (ex j) (vec (ce j)) (fun x => 0) fun t => hermiteCoulomb 0 (ex i + ex j) t (productCentre (ex i) (vec (ce i)) (ex j) (vec (ce j)) - vec (nR a))) = …
    simp [hermiteSum,hermiteCoulomb_zero,pk,prod_range_succ,productCentre,vec,pc,dd,sq,mul_assoc]
  --> hi : i < 124;  hj : j < 124
  --> ⊢ ∑ r ∈ range 124, ∑ s ∈ range 124, ((oP i j + oP i j) * (oP r s + oP r s) - oP i s * oP j r - oP i s * oP j r) * ∫ (y : Space) (z : Space), (b i * b j) y * (b r * b s) z / ‖y - z‖ = ∑ r ∈ range 124, ∑ s ∈ range 124, ((oP i j + oP i j) * (oP r s + oP r s) - oP i s * oP j r - oP i s * oP j r) * oG i j r s
  · refine sum_congr rfl fun k hk=>sum_congr rfl fun l hl=>congrArg _ ?_
    --> k : ℕ;  hk : k ∈ range 124;  l : ℕ;  hl : l ∈ range 124
    --> ⊢ ∫ (y : Space) (z : Space), (b i * b j) y * (b k * b l) z / ‖y - z‖ = oG i j k l
    refine (gto_repulsion (P hi hj) (P (mem_range.1 hk) (mem_range.1 hl))).trans ?_
    simp [oG,bzq,hermiteSum,hermiteCoulomb_zero,pk,prod_range_succ,productCentre,vec,pc,dd,sq,mul_assoc]
end

-- Module C
def C.Facts : Prop :=
  (∀ «i» : ℕ, «i» < (7 : ℕ) → (((0 : ℝ) < (Numerics.«pa» (0 : ℕ) «i»)) ∧ (((0 : ℝ) < (Numerics.«pa» (1 : ℕ) «i»)) ∧ (((0 : ℝ) < (Numerics.«pa» (2 : ℕ) «i»)) ∧ (((0 : ℝ) < (Numerics.«pa» (3 : ℕ) «i»)) ∧ (((0 : ℝ) < (Numerics.«pa» (4 : ℕ) «i»)) ∧ (((Numerics.«pa» (4 : ℕ) «i») < … (the rest restates the numerics in Lean)
section
open QM Numerics Finset
lemma mm {l x h b y:ℝ} (a:l≤x) (c:x≤h) (p:0≤x) (d:b≤y):min (l*b) (h*b)≤x*y := by
  rcases le_total 0 b with e|e
  · exact min_le_of_left_le (by nlinarith)
  · exact min_le_of_right_le (by nlinarith)
noncomputable def LL (i:ℕ) (r:ℝ):=wt i r*(pa 2 i/r+bb i r)
lemma mon (H:C.Facts) {i} (hi:i<7) {l r:ℝ} (p:0≤l) (q:l≤r):0≤wt i r∧wt i r≤wt i l∧bb i l≤bb i r := by
  obtain ⟨a,b,c,d,e,_⟩:=H.1 i hi
  --> a : 0 < pa 0 i;  b : 0 < pa 1 i;  c : 0 < pa 2 i;  d : 0 < pa 3 i;  e : 0 < pa 4 i
  --> right✝ : pa 4 i < 2 * pa 2 i ∧ 0 < nZ i ∧ nZ i < pa 0 i * pa 2 i
  unfold wt bb;/-> ⊢ 0 ≤ pa 0 i * Real.exp (-(pa 1 i * r ^ 2)) ∧ pa 0 i * Real.exp (-(pa 1 i * r ^ 2)) ≤ pa 0 i * Real.exp (-(pa 1 i * l ^ 2)) ∧ (pa 1 i ^ 2 * l ^ 2 - 3 * pa 1 i) / 2 - pa 2 i ^ 2 / 8 - pa 3 i * Real.exp (-(pa 4 i * l)) ≤ (pa 1 i ^ 2 * r ^ 2 - 3 * pa 1 i) / 2 - pa 2 i ^ 2 / 8 - pa 3 i * Real.exp (-(pa 4 i * r)) -/ exact ⟨by positivity,by gcongr,by gcongr⟩
lemma segq (H:C.Facts) {i} (hi:i<7) {l r h:ℝ} (p:0≤l) (q:l≤r) (s:r≤h) (t:0<r):seg i l h≤LL i r-nZ i/r := by
  obtain ⟨a,b,c⟩:=mon H hi p q
  --> a : 0 ≤ wt i r;  b : wt i r ≤ wt i l;  c : bb i l ≤ bb i r
  have d:=(mon H hi t.le s).2.1
  --> d : wt i h ≤ wt i r
  simp only [seg];split_ifs with e
  --> e : 0 < l
  --> ⊢ min (1 / h * (min (wt i h * (pa 2 i + min (l * bb i l) (h * bb i l))) (wt i l * (pa 2 i + min (l * bb i l) (h * bb i l))) - nZ i)) (1 / l * (min (wt i h * (pa 2 i + min (l * bb i l) (h * bb i l))) (wt i l * (pa 2 i + min (l * bb i l) (h * bb i l))) - nZ i)) ≤ LL i r - nZ i / r
  · refine (mm (x:=1/r) (y:=wt i r*(pa 2 i+r*bb i r)-nZ i) (by gcongr) (by gcongr) (by positivity) (sub_le_sub_right (mm d b a (by linarith [mm q s t.le c])) _)).trans_eq ?_
    --> ⊢ 1 / r * (wt i r * (pa 2 i + r * bb i r) - nZ i) = LL i r - nZ i / r
    unfold LL;/-> ⊢ 1 / r * (wt i r * (pa 2 i + r * bb i r) - nZ i) = wt i r * (pa 2 i / r + bb i r) - nZ i / r -/ field_simp
  --> e : ¬0 < l
  --> ⊢ min (wt i h * bb i l) (wt i l * bb i l) - pa 0 i * pa 2 i * pa 1 i * h + (pa 0 i * pa 2 i - nZ i) / h ≤ LL i r - nZ i / r
  obtain ⟨c0,c1,c2,_,_,_,_,z⟩:=H.1 i hi
  --> c0 : 0 < pa 0 i;  c1 : 0 < pa 1 i;  c2 : 0 < pa 2 i;  left✝³ : 0 < pa 3 i;  left✝² : 0 < pa 4 i
  --> left✝¹ : pa 4 i < 2 * pa 2 i;  left✝ : 0 < nZ i;  z : nZ i < pa 0 i * pa 2 i
  have k: -(pa 0 i*pa 2 i*pa 1 i*h)≤(wt i r*pa 2 i-pa 0 i*pa 2 i)/r := by
    grw [←s];rw [le_div_iff₀ t,wt];grw [←Real.add_one_le_exp];/-> ⊢ -(pa 0 i * pa 2 i * pa 1 i * r) * r ≤ pa 0 i * (-(pa 1 i * r ^ 2) + 1) * pa 2 i - pa 0 i * pa 2 i -/ linarith
  unfold LL;/-> ⊢ … ≤ wt i r * (pa 2 i / r + bb i r) - nZ i / r -/ linear_combination k+mm d b a c+div_le_div_of_nonneg_left (sub_pos.2 z).le t s
lemma affq (H:C.Facts) {i} (hi:i<7) {r:ℝ} (t:0<r) (m d):∀l h,0 ≤ l → l ≤ r → r ≤ h → aff d i m l h≤LL i r-nZ i/r+r^2*(-m) := by
  induction d with
  | zero=>
    --> ⊢ ∀ (l h : ℝ), 0 ≤ l → l ≤ r → r ≤ h → aff 0 i m l h ≤ LL i r - nZ i / r + r ^ 2 * -m
    intro l h p q s;rw [aff,if_pos rfl]
    --> l h : ℝ;  p : 0 ≤ l;  q : l ≤ r;  s : r ≤ h
    --> ⊢ seg i l h + min (l ^ 2 * -m) (h ^ 2 * -m) ≤ LL i r - nZ i / r + r ^ 2 * -m
    exact add_le_add (segq H hi p q s t) (mm (by gcongr) (by gcongr) (by positivity) le_rfl)
  | succ d ih=>
    --> ih : ∀ (l h : ℝ), 0 ≤ l → l ≤ r → r ≤ h → aff d i m l h ≤ LL i r - nZ i / r + r ^ 2 * -m
    --> ⊢ ∀ (l h : ℝ), 0 ≤ l → l ≤ r → r ≤ h → aff (d + 1) i m l h ≤ LL i r - nZ i / r + r ^ 2 * -m
    intro l h p q s;rw [aff,if_neg (by omega)]
    --> l h : ℝ;  p : 0 ≤ l;  q : l ≤ r;  s : r ≤ h
    --> ⊢ min (aff (d + 1 - 1) i m l ((l + h) / 2)) (aff (d + 1 - 1) i m ((l + h) / 2) h) ≤ LL i r - nZ i / r + r ^ 2 * -m
    rcases le_total r ((l+h)/2) with e|e
    --> e : r ≤ (l + h) / 2
    · exact min_le_of_left_le (ih _ _ p q e)
    --> e : (l + h) / 2 ≤ r
    · exact min_le_of_right_le (ih _ _ (by linarith) e s)
lemma btan (s t:ℝ):bz s+(s-t)*bo s≤boys 0 t := by
  have e:bo s=boys 1 s := by
    unfold bo;split_ifs with h
    --> h : 1e-6 < s  ⊢ (bz s - Real.exp (-s)) / (2 * s) = boys 1 s
    · rw [bzq,div_eq_iff (by linarith)];have:=boys_succ 0 s;norm_num at this;/-> this : boys 0 s = 2 * s * boys 1 s + Real.exp (-s)  ⊢ boys 0 s - Real.exp (-s) = boys 1 s * (2 * s) -/ linarith
    --> h : ¬1e-6 < s  ⊢ boys 1 s = boys 1 s
    · rfl
  rw [e,bzq];unfold boys
  rw [←intervalIntegral.integral_const_mul,←intervalIntegral.integral_add]
  apply intervalIntegral.integral_mono zero_le_one
  --> ⊢ IntervalIntegrable (fun u => u ^ (2 * 0) * Real.exp (-s * u ^ 2) + (s - t) * (u ^ (2 * 1) * Real.exp (-s * u ^ 2))) volume 0 1
  any_goals exact Continuous.intervalIntegrable (by fun_prop) _ _
  --> ⊢ (fun u => u ^ (2 * 0) * Real.exp (-s * u ^ 2) + (s - t) * (u ^ (2 * 1) * Real.exp (-s * u ^ 2))) ≤ fun u => u ^ (2 * 0) * Real.exp (-t * u ^ 2)
  intro x
  --> x : ℝ  ⊢ … x ≤ (fun u => u ^ (2 * 0) * Real.exp (-t * u ^ 2)) x
  have k:((s-t)*x^2+1)*Real.exp (-s*x^2)≤Real.exp (-t*x^2) := by
    grw [Real.add_one_le_exp];rw [←Real.exp_add];apply le_of_eq;congr 1;/-> ⊢ (s - t) * x ^ 2 + -s * x ^ 2 = -t * x ^ 2 -/ ring
  dsimp only;ring_nf at k ⊢;/-> k : s * x ^ 2 * Real.exp (-(s * x ^ 2)) - t * x ^ 2 * Real.exp (-(s * x ^ 2)) + Real.exp (-(s * x ^ 2)) ≤ Real.exp (-(t * x ^ 2))  ⊢ s * x ^ 2 * Real.exp (-(s * x ^ 2)) - t * x ^ 2 * Real.exp (-(s * x ^ 2)) + Real.exp (-(s * x ^ 2)) ≤ Real.exp (-(t * x ^ 2)) -/ linarith
noncomputable def UU (p:Space) (w:ℝ):=∑i∈range 7,(LL i ‖p-vec (nR i)‖-nZ i/‖p-vec (nR i)‖)+∑a∈range 23,cq a*softCoulomb (1/√(w+cv a)) ‖p-vec (cp a)‖-1/√(2*Real.pi*w)
def Inb (p:Space) (x y z h:ℝ):=|p 0-x|≤h∧|p 1-y|≤h∧|p 2-z|≤h
lemma inq {p x y z h} (I:Inb p x y z h):dd (p 0-x) (p 1-y) (p 2-z)≤3*h^2 := by
  have k {a:ℝ} (e:|a|≤h):a^2≤h^2 := sq_le_sq.2 (e.trans (le_abs_self _))
  unfold dd;/-> ⊢ (p.ofLp 0 - x) * (p.ofLp 0 - x) + (p.ofLp 1 - y) * (p.ofLp 1 - y) + (p.ofLp 2 - z) * (p.ofLp 2 - z) ≤ 3 * h ^ 2 -/ linarith [k I.1,k I.2.1,k I.2.2]
lemma rng {p x y z h i} (I:Inb p x y z h) (hi:i<7):max 0 (√(tt i x y z)-1.733*h)≤‖p-vec (nR i)‖∧‖p-vec (nR i)‖≤√(tt i x y z)+1.733*h := by
  have h0:=(abs_nonneg _).trans I.1
  --> h0 : 0 ≤ h
  have a:‖p- !₂[x,y,z]‖≤1.733*h := by
    rw [nrt];/-> ⊢ √(dd (p.ofLp 0 - !₂[x, y, z].ofLp 0) (p.ofLp 1 - !₂[x, y, z].ofLp 1) (p.ofLp 2 - !₂[x, y, z].ofLp 2)) ≤ 1.733 * h -/ exact Real.sqrt_le_iff.2 ⟨by positivity,(inq I).trans (by nlinarith)⟩
  have b:√(tt i x y z)=‖!₂[x,y,z]-vec (nR i)‖ := by simp [nrt,tt,cen,hi,vec]
  have c:=abs_norm_sub_norm_le (p-vec (nR i)) (!₂[x,y,z]-vec (nR i))
  --> c : |‖p - vec (nR i)‖ - ‖!₂[x, y, z] - vec (nR i)‖| ≤ ‖p - vec (nR i) - (!₂[x, y, z] - vec (nR i))‖
  rw [sub_sub_sub_cancel_right,abs_le,←b] at c
  --> c : -‖p - !₂[x, y, z]‖ ≤ ‖p - vec (nR i)‖ - √(tt i x y z) ∧ ‖p - vec (nR i)‖ - √(tt i x y z) ≤ ‖p - !₂[x, y, z]‖
  exact ⟨max_le (norm_nonneg _) (by linarith),by linarith⟩
lemma celq (H:C.Facts) {p x y z h} (I:Inb p x y z h) (N:∀i,0<‖p-vec (nR i)‖):cel x y z h≤UU p (wid x y z) := by
  simp only [cel,UU];generalize wid x y z=w
  --> w : ℝ  ⊢ (long)
  apply sub_le_sub_right
  let m (j):=slo j (tt j x y z) w
  trans ∑j∈range 30,(vl j (tt j x y z) w h (m j)+m j*(tt j (p 0) (p 1) (p 2)-tt j x y z))
  · have e (j):m j*(tt j (p 0) (p 1) (p 2)-tt j x y z)=2*(p 0-x)*(m j*(x-cen j 0))+2*(p 1-y)*(m j*(y-cen j 1))+2*(p 2-z)*(m j*(z-cen j 2))+dd (p 0-x) (p 1-y) (p 2-z)*m j := by unfold tt dd;/-> ⊢ m j * ((p.ofLp 0 - cen j 0) * (p.ofLp 0 - cen j 0) + (p.ofLp 1 - cen j 1) * (p.ofLp 1 - cen j 1) + (p.ofLp 2 - cen j 2) * (p.ofLp 2 - cen j 2) - ((x - cen j 0) * (x - cen j 0) + (y - cen j 1) * (y - cen j 1) + (z - cen j 2) * (z - cen j 2))) = … + ((p.ofLp 0 - x) * (p.ofLp 0 - x) + (p.ofLp 1 - y) * (p.ofLp 1 - y) + (p.ofLp 2 - z) * (p.ofLp 2 - z)) * m j -/ ring
    simp only [e,sum_add_distrib,←mul_sum]
    have k {a:ℝ} (e:|a|≤h) (x l): -(h*|∑j∈range 30,m j*(x-cen j l)|)≤a*∑j∈range 30,m j*(x-cen j l) := by
      grw [←e];rw [←abs_mul];/-> ⊢ -|a * ∑ j ∈ range 30, m j * (x - cen j l)| ≤ a * ∑ j ∈ range 30, m j * (x - cen j l) -/ exact neg_abs_le _
    have d:0≤dd (p 0-x) (p 1-y) (p 2-z) := by simp only [dd,←sq];/-> ⊢ 0 ≤ (p.ofLp 0 - x) ^ 2 + (p.ofLp 1 - y) ^ 2 + (p.ofLp 2 - z) ^ 2 -/ positivity
    have q:=mm d (inq I) d (le_refl (∑j∈range 30,m j))
    --> q : min (0 * ∑ j ∈ range 30, m j) (3 * h ^ 2 * ∑ j ∈ range 30, m j) ≤ dd (p.ofLp 0 - x) (p.ofLp 1 - y) (p.ofLp 2 - z) * ∑ j ∈ range 30, m j
    --> ⊢ (long)
    have a:=k I.1 x 0;have b:=k I.2.1 y 1;have c:=k I.2.2 z 2
    --> a : -(h * |∑ j ∈ range 30, m j * (x - cen j 0)|) ≤ (p.ofLp 0 - x) * ∑ j ∈ range 30, m j * (x - cen j 0)
    --> b : -(h * |∑ j ∈ range 30, m j * (y - cen j 1)|) ≤ (p.ofLp 1 - y) * ∑ j ∈ range 30, m j * (y - cen j 1)
    --> c : -(h * |∑ j ∈ range 30, m j * (z - cen j 2)|) ≤ (p.ofLp 2 - z) * ∑ j ∈ range 30, m j * (z - cen j 2)
    --> ⊢ (long)
    simp only [m,zero_mul] at a b c q ⊢;linarith
  --> ⊢ ∑ j ∈ range 30, (vl j (tt j x y z) w h (m j) + m j * (tt j (p.ofLp 0) (p.ofLp 1) (p.ofLp 2) - tt j x y z)) ≤ ∑ i ∈ range 7, (LL i ‖p - vec (nR i)‖ - nZ i / ‖p - vec (nR i)‖) + ∑ a ∈ range 23, cq a * softCoulomb (1 / √(w + cv a)) ‖p - vec (cp a)‖
  rw [show range 30=range (7+23) from rfl,sum_range_add]
  --> ⊢ ∑ x_1 ∈ range 7, (vl x_1 (tt x_1 x y z) w h (m x_1) + m x_1 * (tt x_1 (p.ofLp 0) (p.ofLp 1) (p.ofLp 2) - tt x_1 x y z)) + ∑ x_1 ∈ range 23, (vl (7 + x_1) (tt (7 + x_1) x y z) w h (m (7 + x_1)) + m (7 + x_1) * (tt (7 + x_1) (p.ofLp 0) (p.ofLp 1) (p.ofLp 2) - tt (7 + x_1) x y z)) ≤ …
  apply add_le_add <;> refine sum_le_sum fun i hi=>?_ <;> rw [mem_range] at hi
  --> i : ℕ;  hi : i < 7
  --> ⊢ vl i (tt i x y z) w h (m i) + m i * (tt i (p.ofLp 0) (p.ofLp 1) (p.ofLp 2) - tt i x y z) ≤ LL i ‖p - vec (nR i)‖ - nZ i / ‖p - vec (nR i)‖
  · have e:tt i (p 0) (p 1) (p 2)=‖p-vec (nR i)‖^2 := by simp [nsq,tt,cen,hi,vec]
    simp only [vl,if_pos hi,e]
    --> ⊢ aff (if i < 4 then if tt i x y z < 1.1 then 5 else if tt i x y z < 4.1 then 3 else 1 else if tt i x y z < 1.1 then 3 else 0) i (m i) (max 0 (√(tt i x y z) - 1.733 * h)) (√(tt i x y z) + 1.733 * h) + m i * tt i x y z + m i * (‖p - vec (nR i)‖ ^ 2 - tt i x y z) ≤ …
    grw [affq H hi (N i) _ _ _ _ (le_max_left _ _) (rng I hi).1 (rng I hi).2];/-> ⊢ … + ‖p - vec (nR i)‖ ^ 2 * -m i + m i * tt i x y z + m i * (‖p - vec (nR i)‖ ^ 2 - tt i x y z) ≤ LL i ‖p - vec (nR i)‖ - nZ i / ‖p - vec (nR i)‖ -/ linarith
  --> i : ℕ;  hi : i < 23
  --> ⊢ vl (7 + i) (tt (7 + i) x y z) w h (m (7 + i)) + m (7 + i) * (tt (7 + i) (p.ofLp 0) (p.ofLp 1) (p.ofLp 2) - tt (7 + i) x y z) ≤ cq i * softCoulomb (1 / √(w + cv i)) ‖p - vec (cp i)‖
  · have e:tt (7+i) (p 0) (p 1) (p 2)=‖p-vec (cp i)‖^2 := by simp [nsq,tt,cen,vec]
    have q:=(H.2.1 i hi).1
    --> q : 0 < cq i
    simp only [vl,m,slo,if_neg (show ¬7+i<7 by omega),e,Nat.add_sub_cancel_left,softCoulomb_eq_boys]
    --> ⊢ cq i * (2 * (1 / √(w + cv i)) / √Real.pi) * bz ((1 / √(w + cv i)) ^ 2 * tt (7 + i) x y z) + -(cq i * (2 * (1 / √(w + cv i)) / √Real.pi) * (1 / √(w + cv i)) ^ 2 * bo ((1 / √(w + cv i)) ^ 2 * tt (7 + i) x y z)) * (‖p - vec (cp i)‖ ^ 2 - tt (7 + i) x y z) ≤ cq i * (2 * (1 / √(w + cv i)) / √Real.pi * boys 0 ((1 / √(w + cv i)) ^ 2 * ‖p - vec (cp i)‖ ^ 2))
    grw [←btan ((1/√(w+cv i))^2*tt (7+i) x y z)];apply le_of_eq;/-> ⊢ … = cq i * (2 * (1 / √(w + cv i)) / √Real.pi * (bz ((1 / √(w + cv i)) ^ 2 * tt (7 + i) x y z) + ((1 / √(w + cv i)) ^ 2 * tt (7 + i) x y z - (1 / √(w + cv i)) ^ 2 * ‖p - vec (cp i)‖ ^ 2) * bo ((1 / √(w + cv i)) ^ 2 * tt (7 + i) x y z))) -/ ring
lemma treeq (p o d):∀x y z h,tree d o x y z h=0→Inb p x y z h→∃x y z h,Inb p x y z h∧0<tst o x y z h := by
  induction d with
  --> ⊢ ∀ (x y z h : ℝ), tree 0 o x y z h = 0 → Inb p x y z h → ∃ x y z h, Inb p x y z h ∧ 0 < tst o x y z h
  | zero=>intro x y z h t;rw [tree] at t;/-> x y z h : ℝ;  t : (if 0 = 0 then 1 else if 0 < tst o x y z h then 0 else ∑ i ∈ range 2, ∑ j ∈ range 2, ∑ k ∈ range 2, tree (0 - 1) o (x + (↑i - 0.5) * h) (y + (↑j - 0.5) * h) (z + (↑k - 0.5) * h) (h / 2)) = 0 -/ simp at t
  | succ d ih=>
    --> ih : ∀ (x y z h : ℝ), tree d o x y z h = 0 → Inb p x y z h → ∃ x y z h, Inb p x y z h ∧ 0 < tst o x y z h
    --> ⊢ ∀ (x y z h : ℝ), tree (d + 1) o x y z h = 0 → Inb p x y z h → ∃ x y z h, Inb p x y z h ∧ 0 < tst o x y z h
    intro x y z h t I;rw [tree,if_neg (by omega)] at t
    --> x y z h : ℝ
    --> t : (if 0 < tst o x y z h then 0 else ∑ i ∈ range 2, ∑ j ∈ range 2, ∑ k ∈ range 2, tree (d + 1 - 1) o (x + (↑i - 0.5) * h) (y + (↑j - 0.5) * h) (z + (↑k - 0.5) * h) (h / 2)) = 0
    --> I : Inb p x y z h
    split_ifs at t with e
    --> e : 0 < tst o x y z h;  t : 0 = 0
    · exact ⟨x,y,z,h,I,e⟩
    --> e : ¬0 < tst o x y z h
    --> t : ∑ i ∈ range 2, ∑ j ∈ range 2, ∑ k ∈ range 2, tree (d + 1 - 1) o (x + (↑i - 0.5) * h) (y + (↑j - 0.5) * h) (z + (↑k - 0.5) * h) (h / 2) = 0
    have s {a b:ℝ} (e:|a-b|≤h):∃i∈range 2,|a-(b+((i:ℕ)-0.5)*h)|≤h/2 := by
      simp only [abs_le] at e ⊢
      --> e : -h ≤ a - b ∧ a - b ≤ h
      --> ⊢ ∃ i ∈ range 2, -(h / 2) ≤ a - (b + (↑i - 0.5) * h) ∧ a - (b + (↑i - 0.5) * h) ≤ h / 2
      rcases le_total a b with f|f
      --> f : a ≤ b
      · refine ⟨0,by simp,?_,?_⟩ <;> push_cast <;> linarith
      --> f : b ≤ a
      · refine ⟨1,by simp,?_,?_⟩ <;> push_cast <;> linarith
    obtain ⟨i,a,A⟩:=s I.1;obtain ⟨j,b,B⟩:=s I.2.1;obtain ⟨k,c,D⟩:=s I.2.2
    --> i : ℕ;  a : i ∈ range 2;  A : |p.ofLp 0 - (x + (↑i - 0.5) * h)| ≤ h / 2;  j : ℕ;  b : j ∈ range 2
    --> B : |p.ofLp 1 - (y + (↑j - 0.5) * h)| ≤ h / 2;  k : ℕ;  c : k ∈ range 2
    --> D : |p.ofLp 2 - (z + (↑k - 0.5) * h)| ≤ h / 2
    simp only [sum_eq_zero_iff] at t
    --> t : ∀ i ∈ range 2, ∀ i_1 ∈ range 2, ∀ i_2 ∈ range 2, tree (d + 1 - 1) o (x + (↑i - 0.5) * h) (y + (↑i_1 - 0.5) * h) (z + (↑i_2 - 0.5) * h) (h / 2) = 0
    exact ih _ _ _ _ (t i a j b k c) ⟨A,B,D⟩
lemma cover (H:C.Facts) (p:Space) (o) (ho:o<2):(∃x y z h,Inb p x y z h∧0<tst o x y z h)∨∀i<7,17≤‖p-vec (nR i)‖ := by
  by_cases h:∀k,|p k|<20
  --> h : ∀ (k : Fin 3), |p.ofLp k| < 20
  · have s (k):∃i:ℕ,i<20∧|p k-(2*i-19)|≤1 := by
      have a:=abs_lt.1 (h k)
      --> a : -20 < p.ofLp k ∧ p.ofLp k < 20
      have b:0≤p k/2+10 := by linarith
      exact ⟨⌊p k/2+10⌋₊,(Nat.floor_lt b).2 (by push_cast;linarith),abs_le.2 ⟨by linarith [Nat.floor_le b],by linarith [Nat.lt_floor_add_one (p k/2+10)]⟩⟩
    obtain ⟨i,a,A⟩:=s 0;obtain ⟨j,b,B⟩:=s 1;obtain ⟨k,c,D⟩:=s 2
    --> i : ℕ;  a : i < 20;  A : |p.ofLp 0 - (2 * ↑i - 19)| ≤ 1;  j : ℕ;  b : j < 20
    --> B : |p.ofLp 1 - (2 * ↑j - 19)| ≤ 1;  k : ℕ;  c : k < 20;  D : |p.ofLp 2 - (2 * ↑k - 19)| ≤ 1
    exact .inl (treeq p o _ _ _ _ _ (H.2.2.2.2.2.1 o ho k c i a j b) ⟨A,B,D⟩)
  --> h : ¬∀ (k : Fin 3), |p.ofLp k| < 20
  push Not at h;obtain ⟨k,h⟩:=h
  --> k : Fin 3;  h : 20 ≤ |p.ofLp k|
  refine .inr fun i hi=>?_
  --> i : ℕ;  hi : i < 7
  have a:|p k-nR i k|≤‖p-vec (nR i)‖ := PiLp.norm_apply_le (p-vec (nR i)) k
  linarith [H.2.2.1 i hi k k.2,abs_sub_abs_le_abs_sub (p k) (nR i k)]
lemma kinq (H:C.Facts) (p:Space):∑i∈range 7,wt i ‖p-vec (nR i)‖≤1 := by
  rcases cover H p 0 (by simp) with ⟨x,y,z,h,I,t⟩|f
  --> x y z h : ℝ;  I : Inb p x y z h;  t : 0 < tst 0 x y z h
  · rw [tst,if_pos rfl,sub_pos,kc] at t
    --> t : ∑ i ∈ range 7, wt i (max 0 (√(tt i x y z) - 1.733 * h)) < 1
    exact le_trans (sum_le_sum fun i hi=>(mon H (mem_range.1 hi) (le_max_left _ _) (rng I (mem_range.1 hi)).1).2.1) t.le
  --> f : ∀ i < 7, 17 ≤ ‖p - vec (nR i)‖
  · exact le_trans (sum_le_sum fun i hi=>(mon H (mem_range.1 hi) (by simp) (f i (mem_range.1 hi))).2.1) H.2.2.2.1.le
lemma potq (H:C.Facts) (p:Space) (N:∀i,0<‖p-vec (nR i)‖):∃w,0<w∧lev≤UU p w := by
  rcases cover H p 1 (by simp) with ⟨x,y,z,h,I,t⟩|f
  --> x y z h : ℝ;  I : Inb p x y z h;  t : 0 < tst 1 x y z h
  · rw [tst,if_neg (by simp),sub_pos] at t
    --> t : lev < cel x y z h
    exact ⟨wid x y z,Real.exp_pos _,t.le.trans (celq H I N)⟩
  --> f : ∀ i < 7, 17 ≤ ‖p - vec (nR i)‖
  refine ⟨1000,by simp,H.2.2.2.2.1.le.trans (sub_le_sub_right (le_add_of_le_of_nonneg (sum_le_sum fun i hi=>?_) (sum_nonneg fun i hi=>?_)) _)⟩ <;> rw [mem_range] at hi
  --> i : ℕ;  hi : i < 7
  --> ⊢ min 0 (wt i 17 * bb i 17) - nZ i / 17 ≤ LL i ‖p - vec (nR i)‖ - nZ i / ‖p - vec (nR i)‖
  · have g:=f i hi
    --> g : 17 ≤ ‖p - vec (nR i)‖
    obtain ⟨a,b,c⟩:=mon H hi (by simp) g
    --> a : 0 ≤ wt i ‖p - vec (nR i)‖;  b : wt i ‖p - vec (nR i)‖ ≤ wt i 17
    --> c : bb i 17 ≤ bb i ‖p - vec (nR i)‖
    obtain ⟨_,_,z,_,_,_,Z,_⟩:=H.1 i hi
    --> left✝⁴ : 0 < pa 0 i;  left✝³ : 0 < pa 1 i;  z : 0 < pa 2 i;  left✝² : 0 < pa 3 i;  left✝¹ : 0 < pa 4 i
    --> left✝ : pa 4 i < 2 * pa 2 i;  Z : 0 < nZ i;  right✝ : nZ i < pa 0 i * pa 2 i
    have k:=mm a b a (le_add_of_nonneg_of_le (div_pos z (N i)).le c)
    --> k : min (0 * bb i 17) (wt i 17 * bb i 17) ≤ wt i ‖p - vec (nR i)‖ * (pa 2 i / ‖p - vec (nR i)‖ + bb i ‖p - vec (nR i)‖)
    rw [zero_mul] at k
    --> k : min 0 (wt i 17 * bb i 17) ≤ wt i ‖p - vec (nR i)‖ * (pa 2 i / ‖p - vec (nR i)‖ + bb i ‖p - vec (nR i)‖)
    exact sub_le_sub k (by gcongr)
  --> i : ℕ;  hi : i < 23  ⊢ 0 ≤ cq i * softCoulomb (1 / √(1000 + cv i)) ‖p - vec (cp i)‖
  · exact mul_nonneg (H.2.1 i hi).1.le (softCoulomb_nonneg (by positivity) _)
end

-- Module Main
theorem Facts.U (h : _root_.Facts) : U.Facts :=
  ⟨h.1, h.2.1, h.2.2.1, trivial⟩
theorem Facts.C (h : _root_.Facts) : C.Facts := …  -- left out, as it's much like another proof
section
open QM Numerics Finset
lemma wL (H:C.Facts) {i} (hi:i∈range 7):(Weight fun x=>LL i ‖x-vec (nR i)‖)∧Trial fun x=>wt i ‖x-vec (nR i)‖ := by
  obtain ⟨_,a,_,_,b,_⟩:=H.1 i (mem_range.1 hi)
  --> left✝² : 0 < pa 0 i;  a : 0 < pa 1 i;  left✝¹ : 0 < pa 2 i;  left✝ : 0 < pa 3 i;  b : 0 < pa 4 i
  --> right✝ : pa 4 i < 2 * pa 2 i ∧ 0 < nZ i ∧ nZ i < pa 0 i * pa 2 i
  have:=chit a (vec (nR i));have:=b.le
  --> this✝ : Trial (chi (pa 1 i) (vec (nR i)));  this : 0 ≤ pa 4 i
  simp only [LL,wt,bb,←chi2];/-> ⊢ (Weight fun x => pa 0 i * chi (pa 1 i) (vec (nR i)) x ^ 2 * (pa 2 i / ‖x - vec (nR i)‖ + ((pa 1 i ^ 2 * ‖x - vec (nR i)‖ ^ 2 - 3 * pa 1 i) / 2 - pa 2 i ^ 2 / 8 - pa 3 i * Real.exp (-(pa 4 i * ‖x - vec (nR i)‖))))) ∧ Trial fun x => pa 0 i * chi (pa 1 i) (vec (nR i)) x ^ 2 -/ constructor <;> fun_prop (disch:=assumption)
noncomputable def SL (x:Space):=∑i∈range 7,LL i ‖x-vec (nR i)‖
lemma spin (H:C.Facts) {f:Fin 17→Space→ℝ} (O:AreOrbitals f):∑j,∫x,SL x*f j x^2≤∑j,(∫x,gradSq (f j) x)/2+∑i∈range 7,cost i := by
  let q (i j):=pa 0 i*gp (pa 2 i) (pa 3 i) (pa 4 i)*(∫x,Real.exp (-pa 2 i*‖x-vec (nR i)‖)*(chi (pa 1 i) (vec (nR i)) x*f j x))^2
  trans ∑j,((∫x,gradSq (f j) x)/2+∑i∈range 7,q i j)
  --> ⊢ ∑ j, ∫ (x : Space), SL x * f j x ^ 2 ≤ ∑ j, ((∫ (x : Space), gradSq (f j) x) / 2 + ∑ i ∈ range 7, q i j)
  · refine sum_le_sum fun j _=>?_
    --> j : Fin 17;  x✝ : j ∈ univ
    --> ⊢ ∫ (x : Space), SL x * f j x ^ 2 ≤ (∫ (x : Space), gradSq (f j) x) / 2 + ∑ i ∈ range 7, q i j
    have T:Test (f j):=⟨(O.1 j).1,(O.1 j).2⟩
    have t:=T.trial
    --> t : Trial (f j)
    have G:Rapid (gradSq (f j)) := by unfold gradSq;/-> ⊢ Rapid fun x => ∑ k, pd (unit k) (f j) x ^ 2 -/ fun_prop
    have I (i) (hi:i∈range 7):=((wL H hi).2.rapid.mul G).integrable
    --> I : ∀ i ∈ range 7, Integrable (fun x => wt i ‖x - vec (nR i)‖ * gradSq (f j) x) volume
    have k:∑i∈range 7,∫x,wt i ‖x-vec (nR i)‖*gradSq (f j) x≤∫x,gradSq (f j) x := by
      rw [←integral_finsetSum _ I]
      --> ⊢ ∫ (a : Space), ∑ i ∈ range 7, wt i ‖a - vec (nR i)‖ * gradSq (f j) a ≤ ∫ (x : Space), gradSq (f j) x
      refine integral_mono (integrable_finsetSum _ I) G.integrable fun x=>?_
      --> x : Space  ⊢ ∑ i ∈ range 7, wt i ‖x - vec (nR i)‖ * gradSq (f j) x ≤ gradSq (f j) x
      simp only [←sum_mul];/-> ⊢ (∑ i ∈ range 7, wt i ‖x - vec (nR i)‖) * gradSq (f j) x ≤ gradSq (f j) x -/ exact mul_le_of_le_one_left (by unfold gradSq;positivity) (kinq H x)
    grw [←k];simp only [SL,sum_mul]
    --> ⊢ ∫ (x : Space), ∑ i ∈ range 7, LL i ‖x - vec (nR i)‖ * f j x ^ 2 ≤ (∑ i ∈ range 7, ∫ (x : Space), wt i ‖x - vec (nR i)‖ * gradSq (f j) x) / 2 + ∑ i ∈ range 7, q i j
    rw [integral_finsetSum _ fun i hi=>((wL H hi).1.mul_rapid (by fun_prop)).integrable,sum_div,←sum_add_distrib]
    --> ⊢ ∑ i ∈ range 7, ∫ (a : Space), LL i ‖a - vec (nR i)‖ * f j a ^ 2 ≤ ∑ x ∈ range 7, ((∫ (x_1 : Space), wt x ‖x_1 - vec (nR x)‖ * gradSq (f j) x_1) / 2 + q x j)
    refine sum_le_sum fun i hi=>?_
    --> i : ℕ;  hi : i ∈ range 7  ⊢ … ≤ (∫ (x : Space), wt i ‖x - vec (nR i)‖ * gradSq (f j) x) / 2 + q i j
    obtain ⟨c,a,z,s,b,d,_⟩:=H.1 i (mem_range.1 hi)
    --> c : 0 < pa 0 i;  a : 0 < pa 1 i;  z : 0 < pa 2 i;  s : 0 < pa 3 i;  b : 0 < pa 4 i
    --> d : pa 4 i < 2 * pa 2 i;  right✝ : 0 < nZ i ∧ nZ i < pa 0 i * pa 2 i
    have k:=mul_le_mul_of_nonneg_left (atom a z s b (sub_pos.2 d) (vec (nR i)) T) c.le
    rw [mul_add (pa 0 i),←mul_div_assoc] at k
    simpa only [q,gp,LL,wt,bb,chi2,mul_assoc,integral_const_mul,neg_mul] using k
  --> ⊢ ∑ j, ((∫ (x : Space), gradSq (f j) x) / 2 + ∑ i ∈ range 7, q i j) ≤ …
  rw [sum_add_distrib,sum_comm]
  --> ⊢ ∑ x, (∫ (x_1 : Space), gradSq (f x) x_1) / 2 + ∑ y ∈ range 7, ∑ x, q y x ≤ …
  refine add_le_add le_rfl (sum_le_sum fun i hi=>?_)
  --> i : ℕ;  hi : i ∈ range 7  ⊢ ∑ x, q i x ≤ cost i
  obtain ⟨c,a,z,_⟩:=H.1 i (mem_range.1 hi)
  --> c : 0 < pa 0 i;  a : 0 < pa 1 i;  z : 0 < pa 2 i
  --> right✝ : 0 < pa 3 i ∧ 0 < pa 4 i ∧ pa 4 i < 2 * pa 2 i ∧ 0 < nZ i ∧ nZ i < pa 0 i * pa 2 i
  simp only [q,←mul_sum]
  --> ⊢ pa 0 i * gp (pa 2 i) (pa 3 i) (pa 4 i) * ∑ i_1, (∫ (x : Space), Real.exp (-pa 2 i * ‖x - vec (nR i)‖) * (chi (pa 1 i) (vec (nR i)) x * f i_1 x)) ^ 2 ≤ cost i
  exact mul_le_mul_of_nonneg_left (bes (t:=ta i) a z (by unfold ta;positivity) _ O) (mul_nonneg c.le (le_max_left _ _))
lemma iw {v u:Space→ℝ} (w:Weight v) (t:Trial u):Integrable fun x=>v x*u x^2 := by fun_prop
lemma lower (H:C.Facts) {a b:Fin 17→Space→ℝ} (A:AreOrbitals a) (B:AreOrbitals b): -391.298≤hartreeFock nuclei a b := by
  have ext {a:Fin 17→Space→ℝ} (A:AreOrbitals a):∃f,Orbitals 17 f∧a=fun i:Fin 17=>f i := by
    refine ⟨fun i=>a (Fin.ofNat 17 i),⟨fun i _=>Test.trial ⟨(A.1 _).1,(A.1 _).2⟩,fun i hi j hj=>?_⟩,by simp⟩
    --> i : ℕ;  hi : i < 17;  j : ℕ;  hj : j < 17
    --> ⊢ ∫ (y : Space), a (Fin.ofNat 17 i) y * a (Fin.ofNat 17 j) y = if i = j then 1 else 0
    simp only [A.2,Fin.ext_iff,Fin.val_ofNat,Nat.mod_eq_of_lt hi,Nat.mod_eq_of_lt hj]
  obtain ⟨f,F,rfl⟩:=ext A;obtain ⟨g,G,rfl⟩:=ext B
  --> f : ℕ → Orbital;  F : Orbitals 17 f;  A : AreOrbitals fun i => f ↑i;  g : ℕ → Orbital
  --> G : Orbitals 17 g;  B : AreOrbitals fun i => g ↑i
  --> ⊢ -391.298 ≤ hartreeFock nuclei (fun i => f ↑i) fun i => g ↑i
  have tf (i:Fin 17):=F.1 i i.2
  --> tf : ∀ (i : Fin 17), Trial (f ↑i)
  have tg (i:Fin 17):=G.1 i i.2
  --> tg : ∀ (i : Fin 17), Trial (g ↑i)
  rw [hfq f g tf tg]
  --> ⊢ -391.298 ≤ HF f g
  have W:Weight SL:=Weight.sum _ fun i hi=>(wL H hi).1
  let V (x:Config 34):=ecl-34*lev+∑i,(SL (x i)+VV (x i))+∑i,∑j∈Iio i,1/‖x i-x j‖
  have P:∀ᵐ x,0≤V x := by
    have n:∀ᵐ x:Config 34,∀j i,x j≠vec (nR i) := ae_all_iff.2 fun j=>ae_all_iff.2 fun i=>ae_particle (volume.ae_ne _) j
    filter_upwards [n,ae_distinct] with x n d
    --> x : Config 34;  n : ∀ (j : Fin 34) (i : ℕ), x j ≠ vec (nR i);  d : ∀ (i j : Fin 34), i ≠ j → x i ≠ x j
    choose w p u using fun j=>potq H (x j) fun i=>norm_sub_pos_iff.2 (n j i)
    --> w : Fin 34 → ℝ;  p : ∀ (j : Fin 34), 0 < w j;  u : ∀ (j : Fin 34), lev ≤ UU (x j) (w j)
    have o:=(onsager_clouds x p (range 23) cq (fun a=>vec (cp a)) (v:=cv) fun a h=>(H.2.1 a (mem_range.1 h)).2).trans (sum_le_sum fun i _=>sum_le_sum fun j h=>softCoulomb_le _ (norm_sub_pos_iff.2 (d i j (mem_Iio.1 h).ne')))
    --> o : ∑ i, (∑ a ∈ range 23, cq a * softCoulomb (1 / √(w i + cv a)) ‖x i - vec (cp a)‖ - 1 / √(2 * Real.pi * w i)) - (∑ a ∈ range 23, ∑ b ∈ range 23, cq a * softCoulomb (1 / √(cv a + cv b)) ‖vec (cp a) - vec (cp b)‖ * cq b) / 2 ≤ ∑ i, ∑ i_1 < i, 1 / ‖x i - x i_1‖
    have e (a b):softCoulomb (1/√(cv a+cv b)) ‖vec (cp a)-vec (cp b)‖=cs a b := by rw [softCoulomb_eq_boys,nsq];/-> ⊢ 2 * (1 / √(cv a + cv b)) / √Real.pi * boys 0 ((1 / √(cv a + cv b)) ^ 2 * dd ((vec (cp a)).ofLp 0 - (vec (cp b)).ofLp 0) ((vec (cp a)).ofLp 1 - (vec (cp b)).ofLp 1) ((vec (cp a)).ofLp 2 - (vec (cp b)).ofLp 2)) = cs a b -/ rfl
    have s:=sum_le_sum (s:=univ) fun j _=>u j
    --> s : ∑ i, lev ≤ ∑ i, UU (x i) (w i)
    simp only [e,UU,V,SL,VV,ecl,neg_mul,mul_one_div,neg_div,sum_neg_distrib,sum_sub_distrib,sum_add_distrib,sum_const,card_univ,Fintype.card_fin,nsmul_eq_mul,Nat.cast_ofNat] at o s ⊢
    --> o : ∑ x_1, ∑ a ∈ range 23, cq a * softCoulomb (1 / √(w x_1 + cv a)) ‖x x_1 - vec (cp a)‖ - ∑ x, 1 / √(2 * Real.pi * w x) - (∑ x ∈ range 23, ∑ x_1 ∈ range 23, cq x * cs x x_1 * cq x_1) / 2 ≤ ∑ i, ∑ i_1 < i, 1 / ‖x i - x i_1‖
    --> s : 34 * lev ≤ ∑ x_1, ∑ x_2 ∈ range 7, LL x_2 ‖x x_1 - vec (nR x_2)‖ - ∑ x_1, ∑ x_2 ∈ range 7, nZ x_2 / ‖x x_1 - vec (nR x_2)‖ + ∑ x_1, ∑ a ∈ range 23, cq a * softCoulomb (1 / √(w x_1 + cv a)) ‖x x_1 - vec (cp a)‖ - ∑ x, 1 / √(2 * Real.pi * w x)
    --> ⊢ 0 ≤ (∑ a ∈ range 23, ∑ b ∈ range 23, cq a * cs a b * cq b) / 2 - 34 * lev + (∑ x_1, ∑ i ∈ range 7, LL i ‖x x_1 - vec (nR i)‖ + -∑ x_1, ∑ x_2 ∈ range 7, nZ x_2 / ‖x x_1 - vec (nR x_2)‖) + ∑ i, ∑ j < i, 1 / ‖x i - x j‖
    linarith
  have e:=(elements_mean (V:=V) (c:=ecl-34*lev) (v:=fun x=>SL x+VV x) (w:=fun x y=>1/‖x-y‖) ⟨fun _=>rfl,fun _ _=>by rw [norm_sub_rev],W.add wV,by intros;fun_prop⟩).single F G rfl
  have k:=le_of_le_of_eq (integral_nonneg_of_ae (P.mono fun x h=>mul_nonneg h (mul_self_nonneg _))) e
  have s {u:Space→ℝ} (t:Trial u):∫x,(SL x+VV x)*(u x*u x)=(∫x,SL x*u x^2)+∫x,VV x*u x^2 := by
    simp only [←sq,add_mul];/-> ⊢ ∫ (x : Space), SL x * u x ^ 2 + VV x * u x ^ 2 = … -/ exact integral_add (iw W t) (iw wV t)
  have x:=spin H A;have y:=spin H B;have z:=H.2.2.2.2.2.2.1
  --> x : ∑ j, ∫ (x : Space), SL x * f (↑j) x ^ 2 ≤ ∑ j, (∫ (x : Space), gradSq (f ↑j) x) / 2 + ∑ i ∈ range 7, cost i
  --> y : ∑ j, ∫ (x : Space), SL x * g (↑j) x ^ 2 ≤ ∑ j, (∫ (x : Space), gradSq (g ↑j) x) / 2 + ∑ i ∈ range 7, cost i
  --> z : -391.298 < enn - ecl + 34 * lev - 2 * ∑ i ∈ range 7, cost i
  simp only [HF,EE,GG,sum_range,s (tf _),s (tg _),form₁_self wV (tf _),form₁_self wV (tg _),sum_add_distrib,mul_one_div] at k x y z ⊢
  --> x : ∑ j, ∫ (x : Space), SL x * f (↑j) x ^ 2 ≤ ∑ j, (∫ (x : Space), gradSq (f ↑j) x) / 2 + ∑ i, cost ↑i
  --> y : ∑ j, ∫ (x : Space), SL x * g (↑j) x ^ 2 ≤ ∑ j, (∫ (x : Space), gradSq (g ↑j) x) / 2 + ∑ i, cost ↑i
  --> z : -391.298 < enn - ecl + 34 * lev - 2 * ∑ i, cost ↑i  ⊢ (long)
  linarith
theorem main : Facts → Claim (-391.298) ∧ ¬Claim (-292.941) := by
  intro h
  --> h : Facts
  obtain ⟨b,B,u⟩:=upper h.U
  --> b : Fin 17 → Space → ℝ;  B : AreOrbitals b;  u : hartreeFock nuclei b b < -292.941
  unfold Claim quantity
  --> ⊢ -391.298 ≤ sInf {E | ∃ α β, AreOrbitals α ∧ AreOrbitals β ∧ E = hartreeFock nuclei α β} ∧ ¬-292.941 ≤ sInf {E | ∃ α β, AreOrbitals α ∧ AreOrbitals β ∧ E = hartreeFock nuclei α β}
  refine ⟨le_csInf ⟨_,b,b,B,B,rfl⟩ ?_,not_le.2 (lt_of_le_of_lt (csInf_le ⟨-391.298,?_⟩ ⟨b,b,B,B,rfl⟩) u)⟩
  --> ⊢ ∀ b ∈ {E | ∃ α β, AreOrbitals α ∧ AreOrbitals β ∧ E = hartreeFock nuclei α β}, -391.298 ≤ b
  all_goals rintro _ ⟨a,b,A,B,rfl⟩;exact lower h.C A B
end
```
